# The quantum Thomson problem for twelve electrons: a lower bound proved in Lean

## Problem

I want a rigorous lower bound on the ground-state energy of twelve electrons that move on the surface of a sphere with a radius of 200 bohr, and repel each other through its inside. In atomic units, H = -∑ Δ/2 plus the inverse of the chord between each pair, where Δ is the sphere's Laplacian. This is the quantum version of Thomson's problem, and a model of the electrons that line a bubble in liquid helium. Classical charges would sit at the corners of an icosahedron, with an energy of 0.245826 hartree. The electrons form the same small Wigner crystal, but it vibrates and has no fixed orientation. The known value, from my own diffusion Monte Carlo calculation, is 0.253065 hartree.

## Result

The exact value is at least 0.2529092. That is below the reference value by 0.062% of that value's size.

## The claim in Lean 4

```lean
import Mathlib

open MeasureTheory

abbrev Space := EuclideanSpace ℝ (Fin 3)

/-- The number of electrons. -/
abbrev electrons : ℕ := 12

/-- The radius of the sphere. -/
noncomputable def radius : ℝ := 200

/-- The integral of `f` over the directions of `N` electrons, each of which is a unit vector. -/
noncomputable def overSphere {N : ℕ} (f : (Fin N → Space) → ℝ) : ℝ :=
  ∫ n : Fin N → Metric.sphere (0 : Space) 1, f (fun i => n i)
    ∂Measure.pi fun _ => (volume : Measure Space).toSphere

/-- The Coulomb energy of electrons in the directions `n`. -/
noncomputable def potential {N : ℕ} (n : Fin N → Space) : ℝ :=
  ∑ i, ∑ j ∈ Finset.Iio i, 1 / (radius * ‖n i - n j‖)

/-- The density of the kinetic energy, in which only the derivatives along the sphere count. -/
noncomputable def kinetic {N : ℕ} (ψ : (Fin N → Space) → ℝ) (n : Fin N → Space) : ℝ :=
  ∑ i, ∑ k,
    fderiv ℝ ψ n (Pi.single i (EuclideanSpace.single k 1 - n i k • n i)) ^ 2 / (2 * radius ^ 2)

/-- Every state of `N` electrons, of which the first `up` have spin up, has energy at least `E`. -/
def EnergyAtLeast (N up : ℕ) (E : ℝ) : Prop :=
  ∀ ψ : (Fin N → Space) → ℝ, ContDiff ℝ (⊤ : ℕ∞) ψ →
    (∀ i j : Fin N, i ≠ j → (i.val < up ↔ j.val < up) → ∀ n, ψ (n ∘ Equiv.swap i j) = -ψ n) →
    E * overSphere (fun n => ψ n ^ 2) ≤ overSphere fun n => kinetic ψ n + potential n * ψ n ^ 2

/-- Half of the electrons, rounded down, have spin up. Every spin multiplet has such a member. -/
def Claim (bound : ℝ) : Prop :=
  EnergyAtLeast electrons (electrons / 2) bound
```

## Numerical facts

These assertions were checked in ball arithmetic. The proof assumes them, as the proposition `Facts` about exact real numbers, with their definitions in the namespace `Numerics`. A body of `...` stands for an array in the certificate.

```python
# A bootstrap certificate for electrons on a sphere. solver/README.md has the argument.
# Parts marked (free) only choose coefficients: the proof holds whatever they return.
bits = 128
number = 12
bohrs = real(200)
claimed = real(0.2529092)

# ---- One-electron classes. Class c has angular momentum ell(c), and c % 3 says whether it has no, a raising or a lowering gradient.
def ell(c: Nat) -> Nat:
    return (c + 2) // 3
def dim(c: Nat) -> Nat:
    return 2 * ell(c) + 1
def code(c: Nat) -> Nat:
    return 1 if c % 3 == 1 else 4 if c % 3 == 2 else 0
def col(c: Nat) -> Nat:
    return ell(c) + code(c) % 4 - code(c) // 4
def bar(c: Nat) -> Nat:
    return c + 1 if c % 3 == 1 else c - 1 if c % 3 == 2 else c
def sel(k: Nat, p0: Nat, p1: Nat, p2: Nat, p3: Nat) -> Nat:
    return p0 if k == 0 else p1 if k == 1 else p2 if k == 2 else p3
def sign(k: Nat) -> Real:
    return 1 if k % 2 == 0 else -1
# The index p0 that makes a monomial invariant under turning the frame, or dim(c0) if it would be negative.
def first(r: Nat, c0: Nat, c1: Nat, c2: Nat, c3: Nat, p1: Nat, p2: Nat, p3: Nat) -> Nat:
    return dim(c0) if ell(c0) + ell(c1) + ell(c2) + ell(c3) + r // 4 < p1 + p2 + p3 + r % 4 else ell(c0) + ell(c1) + ell(c2) + ell(c3) + r // 4 - (p1 + p2 + p3 + r % 4)

def sizes(i: Nat) -> Nat: ...
nY = sizes(0)  # angular momenta of the second root
nL = sizes(1)  # angular momenta of the densities in the two-root squares
nK = sizes(2)  # classes of two-root features
nX = sizes(3)  # two-root features
nP = sizes(4)  # classes of one-root features
nG = sizes(5)  # one-root blocks
nE = sizes(6)  # exchange groups
nF = sizes(7)  # families of monomials
nT = sizes(8)  # terms
nM = sizes(9)  # length of the positive kernel
nB = sizes(10)  # largest two-root block
nV = sizes(11)  # degree of the polynomial below the potential
nD = sizes(12)  # trigonometric degree
nN = sizes(13)  # exchange nodes
nS = sizes(14)  # angular momenta with stored coupling coefficients
nC = 3 * nY - 2
nA = 2 * nD + 1

@table(6 * nY, 6 * nY)
def binom(n: Nat, k: Nat) -> Real:
    return choose(n, k)
def cg_at(m: Nat, n: Nat, k: Nat, p: Nat, q: Nat) -> Real:
    return 0 if m < p or n < q else sum(sign(k - i) * binom(k, i) * binom(m - k, p - i) * binom(n - k, q - (k - i)) if (i <= p and p <= i + (m - k)) and (k - i <= q and q <= k - i + (n - k)) else 0 for i in range(k + 1)) / (binom(m, p) * binom(n, q))
@table(2 * nS, nS, 2 * nS, 4 * nS, 2 * nS)
def cg_table(a: Nat, b: Nat, k: Nat, p: Nat, q: Nat) -> Real:
    return cg_at(2 * a, 2 * b, k, p, q)
def clebsch(a: Nat, b: Nat, k: Nat, p: Nat, q: Nat) -> Real:
    return cg_table(a, b, k, p, q) if a < 2 * nS and b < nS and k < 2 * nS and p < 4 * nS and q < 2 * nS else cg_at(2 * a, 2 * b, k, p, q)
@table(2 * nY, 8 * nY)
def pairing(a: Nat, p: Nat) -> Real:
    return cg_at(2 * a, 2 * a, 2 * a, 2 * a - p, p)

# ---- Terms: quartic polynomials in the sums over all electrons, seen in the frame of one of them. A term is (k, x, y, z, w), and
# k is 0 for one-root squares, 1 for two-root squares, 2 for exchanges, 3 for the Hamiltonian, and 4 to 7 for integration by parts.
def pair(x: Nat, i: Nat) -> Nat: ...  # class, class, root's gradient, group
def kind(x: Nat, i: Nat) -> Nat: ...  # class, first root's gradient, second root's, the kind with roots swapped, the conjugate kind, offset
def reach(x: Nat, y: Nat) -> Nat: ...
def triple(x: Nat, i: Nat) -> Nat: ...  # three classes, number of nodes, first node
def node(n: Nat, i: Nat) -> Nat: ...  # class, root's gradient, group
def term(t: Nat, i: Nat) -> Nat: ...  # k, x, y, z, w, permutation, family
def family(f: Nat, i: Nat) -> Nat: ...  # four classes, root's gradients, first term, number of terms
def perm(s: Nat, i: Nat) -> Nat: ...
def unperm(s: Nat, i: Nat) -> Nat: ...
def by_parts(x: Nat, y: Nat, z: Nat, w: Nat) -> Nat: ...
def lookup(e: Nat) -> Nat: ...
def lookup_start(k: Nat) -> Nat: ...
def weight(t: Nat) -> Real: ...

def ncls(x: Nat, y: Nat) -> Nat:
    return node(triple(x, 4) + y, 0)
def nspin(x: Nat, y: Nat) -> Nat:
    return node(triple(x, 4) + y, 1)
def xs(k: Nat) -> Nat:
    return nP if k == 0 else nK if k == 1 else nE if k == 2 else 2 if k == 3 else nC
def ys(k: Nat, x: Nat) -> Nat:
    return nP if k == 0 else nK if k == 1 else triple(x, 3) if k == 2 else 1 if k == 3 else nY
def zs(k: Nat) -> Nat:
    return nC if k == 1 else 1 if k < 4 else nY
def ws(k: Nat) -> Nat:
    return 1 if k < 4 else nY
@table(nK, nK, nC)
def has_move(x: Nat, y: Nat, z: Nat) -> Nat:
    return 1 if z < reach(x, y) and z % 3 == kind(x, 2) and kind(y, 2) == 0 and (z % 3 == 0 or kind(x, 1) == 0) else 0
@table(nC, nY, nY, nY)
def has_parts(x: Nat, y: Nat, z: Nat, w: Nat) -> Nat:
    return 1 if x % 3 != 0 and ((y < nL and z < nL and w < nL) or (z == 0 and w == 0)) and by_parts(x, y, z, w) == 1 else 0
def present(k: Nat, x: Nat, y: Nat, z: Nat, w: Nat) -> Nat:
    return (1 if pair(x, 3) == pair(y, 3) else 0) if k == 0 else has_move(x, y, z) if k == 1 else 1 if k < 4 else has_parts(x, y, z, w)
def root(k: Nat, x: Nat, y: Nat) -> Nat:
    return code(pair(x, 2)) + code(bar(pair(y, 2))) if k == 0 else code(kind(x, 1)) + code(kind(y, 1)) if k == 1 else code(nspin(x, y)) if k == 2 else 5 * x if k == 3 else code(x) if k == 6 else 0
def cls(k: Nat, x: Nat, y: Nat, z: Nat, w: Nat, i: Nat) -> Nat:
    return sel(i, pair(x, 0), pair(x, 1), bar(pair(y, 0)), bar(pair(y, 1))) if k == 0 else sel(i, z, kind(x, 0), kind(y, 0), 0) if k == 1 else sel(i, ncls(x, y), triple(x, 0), triple(x, 1), triple(x, 2)) if k == 2 else 0 if k == 3 else sel(i, x if k == 4 else 3 * ell(x) if k == 5 else 0, 3 * y, 3 * z, 3 * w)
def find(k: Nat, x: Nat, y: Nat, z: Nat, w: Nat) -> Nat:
    return lookup(lookup_start(k) + (triple(x, 4) + y if k == 2 else ((x * ys(k, x) + y) * zs(k) + z) * ws(k) + w))

assert all(perm(s, i) < 4 and unperm(s, i) < 4 and perm(s, unperm(s, i)) == i and unperm(s, perm(s, i)) == i for s in range(24) for i in range(4))
assert all(present(k, x, y, z, w) != 1 or (find(k, x, y, z, w) < nT and term(find(k, x, y, z, w), 0) == k and term(find(k, x, y, z, w), 1) == x and term(find(k, x, y, z, w), 2) == y and term(find(k, x, y, z, w), 3) == z and term(find(k, x, y, z, w), 4) == w) for k in range(8) for x in range(xs(k)) for y in range(ys(k, x)) for z in range(zs(k)) for w in range(ws(k)))
assert all((term(t, 0) < 8 and term(t, 1) < xs(term(t, 0)) and term(t, 2) < ys(term(t, 0), term(t, 1)) and term(t, 3) < zs(term(t, 0)) and term(t, 4) < ws(term(t, 0))) and present(term(t, 0), term(t, 1), term(t, 2), term(t, 3), term(t, 4)) == 1 and find(term(t, 0), term(t, 1), term(t, 2), term(t, 3), term(t, 4)) == t for t in range(nT))
assert all(term(t, 6) < nF and family(term(t, 6), 5) <= t and t < family(term(t, 6), 5) + family(term(t, 6), 6) for t in range(nT))
assert all(family(f, 5) + k < nT and term(family(f, 5) + k, 6) == f for f in range(nF) for k in range(family(f, 6)))
assert all(term(t, 5) < 24 and root(term(t, 0), term(t, 1), term(t, 2)) == family(term(t, 6), 4) and all(cls(term(t, 0), term(t, 1), term(t, 2), term(t, 3), term(t, 4), i) == family(term(t, 6), perm(term(t, 5), i)) for i in range(4)) for t in range(nT))

# ---- (free) The stored solution of the semidefinite program.
def digit(i: Nat, e: Nat) -> Nat: ...
def block(b: Nat, i: Nat) -> Nat: ...  # size, first feature, first stored number
def block_of(g: Nat, m: Nat) -> Nat: ...
def feature(e: Nat, i: Nat) -> Nat: ...  # pair, two indices, stored row
def feature_scale(e: Nat) -> Real: ...
def place(x: Nat, p: Nat, q: Nat) -> Nat: ...
def move_scale(x: Nat) -> Real: ...
def move_start(x: Nat, y: Nat) -> Nat: ...
def stored(e: Nat) -> Real:
    n = digit(0, e) + 256 * (digit(1, e) + 256 * (digit(2, e) + 256 * (digit(3, e) + 256 * digit(4, e))))
    return real(n // 2) if n % 2 == 0 else -real(n // 2 + 1)
def block_at(x: Nat, p: Nat, q: Nat) -> Nat:
    return block_of(pair(x, 3), p + q + code(pair(x, 2)) % 4 + 2 * nY - (ell(pair(x, 0)) + ell(pair(x, 1)) + code(pair(x, 2)) // 4))
@table(nC, 2 * nY)
def unitary(c: Nat, p: Nat) -> Real:
    return sqrt(dim(c) * binom(2 * ell(c), col(c)) / binom(2 * ell(c), p)) if p < dim(c) else 0
def gram_raw(x: Nat, y: Nat, p0: Nat, p1: Nat, p2: Nat, p3: Nat) -> Real:
    b = block_at(x, p0, p1)
    e = block(b, 1) + place(x, p0, p1)
    f = block(b, 1) + place(y, 2 * ell(pair(y, 0)) - p2, 2 * ell(pair(y, 1)) - p3)
    i = max(feature(e, 3), feature(f, 3))
    twin = (1000 if e == f else -1000) if pair(x, 0) == pair(x, 1) and p0 != p1 and feature(e, 3) == feature(f, 3) else 0
    return sign(p0 + p1 + ell(pair(x, 0)) + ell(pair(x, 1)) + ell(pair(x, 2))) * feature_scale(e) * feature_scale(f) * (stored(block(b, 2) + i * (i + 1) // 2 + min(feature(e, 3), feature(f, 3))) + twin)
def move_half(x: Nat, y: Nat, z: Nat, p: Nat, q: Nat) -> Nat:
    return move_start(x, y) + (ell(z) * dim(kind(x, 0)) + p) * dim(kind(y, 0)) + q
def move_raw(x: Nat, y: Nat, z: Nat, p0: Nat, p1: Nat, p2: Nat) -> Real:
    e = min(move_half(x, y, z, p1, p2), move_half(kind(x, 4), kind(y, 4), z, 2 * ell(kind(x, 0)) - p1, 2 * ell(kind(y, 0)) - p2))
    return stored(e) * move_scale(x) * move_scale(y) * unitary(z, p0) * unitary(kind(x, 0), p1) * unitary(kind(y, 0), p2)
def raw(k: Nat, x: Nat, y: Nat, z: Nat, p0: Nat, p1: Nat, p2: Nat, p3: Nat) -> Real:
    return gram_raw(x, y, p0, p1, p2, p3) if k == 0 else move_raw(x, y, z, p0, p1, p2) if k == 1 else 0

# ---- (free) Where each family's and each node's array lies in a flat table.
@table(nF + 1)
def fstart(f: Nat) -> Nat:
    return 0 if f == 0 else fstart(f - 1) + dim(family(f - 1, 1)) * dim(family(f - 1, 2)) * dim(family(f - 1, 3))
@table(fstart(nF))
def fowner(e: Nat) -> Nat:
    return 0 if e == 0 else fowner(e - 1) + (1 if fstart(fowner(e - 1) + 1) == e else 0)
@table(nN + 1)
def nstart(n: Nat) -> Nat:
    return 0 if n == 0 else nstart(n - 1) + dim(node(n - 1, 0)) * dim(triple(node(n - 1, 2), 0)) * dim(triple(node(n - 1, 2), 2))
@table(nstart(nN))
def nowner(e: Nat) -> Nat:
    return 0 if e == 0 else nowner(e - 1) + (1 if nstart(nowner(e - 1) + 1) == e else 0)
@table(nN + 1)
def mstart(n: Nat) -> Nat:
    return 0 if n == 0 else mstart(n - 1) + triple(node(n - 1, 2), 3) * dim(triple(node(n - 1, 2), 0)) * dim(triple(node(n - 1, 2), 2))
@table(mstart(nN))
def mowner(e: Nat) -> Nat:
    return 0 if e == 0 else mowner(e - 1) + (1 if mstart(mowner(e - 1) + 1) == e else 0)
def lead(f: Nat, p1: Nat, p2: Nat, p3: Nat) -> Nat:
    return first(family(f, 4), family(f, 0), family(f, 1), family(f, 2), family(f, 3), p1, p2, p3)
@table(nF, 24)
def fixes(f: Nat, s: Nat) -> Nat:
    return 1 if family(f, perm(s, 0)) == family(f, 0) and family(f, perm(s, 1)) == family(f, 1) and family(f, perm(s, 2)) == family(f, 2) and family(f, perm(s, 3)) == family(f, 3) else 0

# ---- (free) The vector field that is integrated by parts cancels all terms with exactly one gradient.
def stage1(k: Nat, x: Nat, y: Nat, z: Nat, w: Nat, p0: Nat, p1: Nat, p2: Nat, p3: Nat) -> Real:
    return raw(k, x, y, z, p0, p1, p2, p3)
def sum1_term(t: Nat, p0: Nat, p1: Nat, p2: Nat, p3: Nat) -> Real:
    return stage1(term(t, 0), term(t, 1), term(t, 2), term(t, 3), term(t, 4), sel(perm(term(t, 5), 0), p0, p1, p2, p3), sel(perm(term(t, 5), 1), p0, p1, p2, p3), sel(perm(term(t, 5), 2), p0, p1, p2, p3), sel(perm(term(t, 5), 3), p0, p1, p2, p3))
def sum1_full(f: Nat, p0: Nat, p1: Nat, p2: Nat, p3: Nat) -> Real:
    return sum(sum1_term(family(f, 5) + k, p0, p1, p2, p3) for k in range(family(f, 6)))
def sum1_at(f: Nat, p1: Nat, p2: Nat, p3: Nat) -> Real:
    return sum1_full(f, lead(f, p1, p2, p3), p1, p2, p3) if lead(f, p1, p2, p3) < dim(family(f, 0)) else 0
@table(fstart(nF))
def sum1_table(e: Nat) -> Real:
    f = fowner(e)
    return sum1_at(f, (e - fstart(f)) // dim(family(f, 3)) // dim(family(f, 2)), (e - fstart(f)) // dim(family(f, 3)) % dim(family(f, 2)), (e - fstart(f)) % dim(family(f, 3)))
def sum1(f: Nat, p1: Nat, p2: Nat, p3: Nat) -> Real:
    e = fstart(f) + ((p1 * dim(family(f, 2)) + p2) * dim(family(f, 3)) + p3)
    return sum1_table(e) if fowner(e) == f and p2 < dim(family(f, 2)) and p3 < dim(family(f, 3)) else sum1_at(f, p1, p2, p3)
def sum1_for(t: Nat, p0: Nat, p1: Nat, p2: Nat, p3: Nat) -> Real:
    return sum1(term(t, 6), sel(unperm(term(t, 5), 1), p0, p1, p2, p3), sel(unperm(term(t, 5), 2), p0, p1, p2, p3), sel(unperm(term(t, 5), 3), p0, p1, p2, p3))
def field(x: Nat, y: Nat, z: Nat, w: Nat, p0: Nat, p1: Nat, p2: Nat, p3: Nat) -> Real:
    return sum1_for(find(4, x, y, z, w), p0, p1, p2, p3) * -0.5

def target(x: Nat) -> Real:
    return (bohrs * claimed / number if x == 0 else 1 / (2 * bohrs)) / real(number) ** 4
def stage2(k: Nat, x: Nat, y: Nat, z: Nat, w: Nat, p0: Nat, p1: Nat, p2: Nat, p3: Nat) -> Real:
    return raw(k, x, y, z, p0, p1, p2, p3) if k < 3 else target(x) if k == 3 else 2 * field(x, y, z, w, p0, p1, p2, p3) if k == 4 else (ell(x) + 1) * field(x, y, z, w, p0, p1, p2, p3) if k == 5 else -(2 * field(x, y, z, w, col(x), p1, p2, p3)) / number if k == 6 else -((ell(x) + 1) * field(x, y, z, w, col(3 * ell(x)), p1, p2, p3)) / number

# ---- (free) The exchanges that cancel what is left are found by expanding it in coupled angular momenta.
def sum2_term(t: Nat, p0: Nat, p1: Nat, p2: Nat, p3: Nat) -> Real:
    return stage2(term(t, 0), term(t, 1), term(t, 2), term(t, 3), term(t, 4), sel(perm(term(t, 5), 0), p0, p1, p2, p3), sel(perm(term(t, 5), 1), p0, p1, p2, p3), sel(perm(term(t, 5), 2), p0, p1, p2, p3), sel(perm(term(t, 5), 3), p0, p1, p2, p3))
def sum2_full(f: Nat, p0: Nat, p1: Nat, p2: Nat, p3: Nat) -> Real:
    return sum(sum2_term(family(f, 5) + k, p0, p1, p2, p3) for k in range(family(f, 6)))
def sum2_at(f: Nat, p1: Nat, p2: Nat, p3: Nat) -> Real:
    return sum2_full(f, lead(f, p1, p2, p3), p1, p2, p3) if lead(f, p1, p2, p3) < dim(family(f, 0)) else 0
@table(fstart(nF))
def sum2_table(e: Nat) -> Real:
    f = fowner(e)
    return sum2_at(f, (e - fstart(f)) // dim(family(f, 3)) // dim(family(f, 2)), (e - fstart(f)) // dim(family(f, 3)) % dim(family(f, 2)), (e - fstart(f)) % dim(family(f, 3)))
def sum2(f: Nat, p1: Nat, p2: Nat, p3: Nat) -> Real:
    e = fstart(f) + ((p1 * dim(family(f, 2)) + p2) * dim(family(f, 3)) + p3)
    return sum2_table(e) if fowner(e) == f and p2 < dim(family(f, 2)) and p3 < dim(family(f, 3)) else sum2_at(f, p1, p2, p3)
def sum2_for(t: Nat, p0: Nat, p1: Nat, p2: Nat, p3: Nat) -> Real:
    return sum2(term(t, 6), sel(unperm(term(t, 5), 1), p0, p1, p2, p3), sel(unperm(term(t, 5), 2), p0, p1, p2, p3), sel(unperm(term(t, 5), 3), p0, p1, p2, p3))
def sym2_full(f: Nat, p0: Nat, p1: Nat, p2: Nat, p3: Nat) -> Real:
    return sum(sum2(f, sel(perm(s, 1), p0, p1, p2, p3), sel(perm(s, 2), p0, p1, p2, p3), sel(perm(s, 3), p0, p1, p2, p3)) if fixes(f, s) == 1 else 0 for s in range(24))
def sym2_at(f: Nat, p1: Nat, p2: Nat, p3: Nat) -> Real:
    return sym2_full(f, lead(f, p1, p2, p3), p1, p2, p3) if lead(f, p1, p2, p3) < dim(family(f, 0)) else 0
@table(fstart(nF))
def sym2_table(e: Nat) -> Real:
    f = fowner(e)
    return sym2_at(f, (e - fstart(f)) // dim(family(f, 3)) // dim(family(f, 2)), (e - fstart(f)) // dim(family(f, 3)) % dim(family(f, 2)), (e - fstart(f)) % dim(family(f, 3)))
def sym2(f: Nat, p1: Nat, p2: Nat, p3: Nat) -> Real:
    e = fstart(f) + ((p1 * dim(family(f, 2)) + p2) * dim(family(f, 3)) + p3)
    return sym2_table(e) if fowner(e) == f and p2 < dim(family(f, 2)) and p3 < dim(family(f, 3)) else sym2_at(f, p1, p2, p3)
def sym2_for(t: Nat, p0: Nat, p1: Nat, p2: Nat, p3: Nat) -> Real:
    return sym2(term(t, 6), sel(unperm(term(t, 5), 1), p0, p1, p2, p3), sel(unperm(term(t, 5), 2), p0, p1, p2, p3), sel(unperm(term(t, 5), 3), p0, p1, p2, p3))
@table(nF)
def stabilizer(f: Nat) -> Real:
    return sum(real(1) if fixes(f, s) == 1 else 0 for s in range(24))
@table(2 * nY, nY, 2 * nY)
def cg_norm(a: Nat, b: Nat, k: Nat) -> Real:
    return 1 / sum(binom(k, p) ** 2 / (binom(2 * a, p) * binom(2 * b, k - p)) for p in range(k + 1)) if k <= 2 * min(a, b) else 0
def dual_at(a: Nat, b: Nat, k: Nat, p: Nat, q: Nat) -> Real:
    return clebsch(a, b, k, p, q) * binom(2 * a, p) * binom(2 * b, q) * cg_norm(a, b, k) / binom(2 * (a + b - k), p + q - k) if p <= 2 * a and q <= 2 * b and k <= p + q and p + q + k <= 2 * (a + b) else 0
@table(2 * nS, nS, 2 * nS, 4 * nS, 2 * nS)
def dual_table(a: Nat, b: Nat, k: Nat, p: Nat, q: Nat) -> Real:
    return dual_at(a, b, k, p, q)
def dual(a: Nat, b: Nat, k: Nat, p: Nat, q: Nat) -> Real:
    return dual_table(a, b, k, p, q) if a < 2 * nS and b < nS and k < 2 * nS and p < 4 * nS and q < 2 * nS else dual_at(a, b, k, p, q)
def split1_at(x: Nat, y: Nat, p: Nat, q: Nat, j: Nat) -> Real:
    t = find(2, x, y, 0, 0)
    def other(s: Nat) -> Nat:
        return first(code(nspin(x, y)), triple(x, 1), ncls(x, y), triple(x, 0), triple(x, 2), p, q, s)
    return sum(sym2_for(t, p, q, other(s), s) * dual(ell(triple(x, 1)), ell(triple(x, 2)), j, other(s), s) if other(s) < dim(triple(x, 1)) else 0 for s in range(dim(triple(x, 2)))) if p < dim(ncls(x, y)) else 0
@table(nstart(nN))
def split1_table(e: Nat) -> Real:
    n = nowner(e)
    x = node(n, 2)
    return split1_at(x, n - triple(x, 4), (e - nstart(n)) // dim(triple(x, 2)) // dim(triple(x, 0)), (e - nstart(n)) // dim(triple(x, 2)) % dim(triple(x, 0)), (e - nstart(n)) % dim(triple(x, 2)))
def split1(x: Nat, y: Nat, p: Nat, q: Nat, j: Nat) -> Real:
    n = triple(x, 4) + y
    e = nstart(n) + ((p * dim(triple(x, 0)) + q) * dim(triple(x, 2)) + j)
    return split1_table(e) if nowner(e) == n and node(n, 2) == x and q < dim(triple(x, 0)) and j < dim(triple(x, 2)) else split1_at(x, y, p, q, j)
def inner(x: Nat, j: Nat) -> Nat:
    return ell(triple(x, 1)) + ell(triple(x, 2)) - j
def outer(x: Nat, i: Nat, j: Nat) -> Nat:
    return inner(x, j) + ell(triple(x, 0)) - i
def above(x: Nat, y: Nat) -> Nat:
    return ell(ncls(x, y)) + code(nspin(x, y)) // 4
def below(x: Nat, y: Nat, p: Nat) -> Nat:
    return p + code(nspin(x, y)) % 4
def split2_at(x: Nat, y: Nat, p: Nat, i: Nat, j: Nat) -> Real:
    top = inner(x, j) + ell(triple(x, 0)) + above(x, y)
    return sum(split1(x, y, p, q, j) * dual(inner(x, j), ell(triple(x, 0)), i, top - below(x, y, p) - q, q) if below(x, y, p) + q <= top else 0 for q in range(dim(triple(x, 0))))
@table(nstart(nN))
def split2_table(e: Nat) -> Real:
    n = nowner(e)
    x = node(n, 2)
    return split2_at(x, n - triple(x, 4), (e - nstart(n)) // dim(triple(x, 2)) // dim(triple(x, 0)), (e - nstart(n)) // dim(triple(x, 2)) % dim(triple(x, 0)), (e - nstart(n)) % dim(triple(x, 2)))
def split2(x: Nat, y: Nat, p: Nat, q: Nat, j: Nat) -> Real:
    n = triple(x, 4) + y
    e = nstart(n) + ((p * dim(triple(x, 0)) + q) * dim(triple(x, 2)) + j)
    return split2_table(e) if nowner(e) == n and node(n, 2) == x and q < dim(triple(x, 0)) and j < dim(triple(x, 2)) else split2_at(x, y, p, q, j)
def linked(x: Nat, y: Nat, z: Nat, a: Nat) -> Nat:
    return 1 if (nspin(x, y) == ncls(x, z) % 3 and nspin(x, z) == ncls(x, y) % 3) and a <= ell(ncls(x, y)) + ell(ncls(x, z)) and ell(ncls(x, y)) <= a + ell(ncls(x, z)) and ell(ncls(x, z)) <= a + ell(ncls(x, y)) else 0
def portion(n: Nat, z: Nat) -> Real: ...
def flow_part(x: Nat, y: Nat, z: Nat, i: Nat, j: Nat) -> Real:
    a = outer(x, i, j)
    c = ncls(x, y)
    r = ncls(x, z)
    k = ell(r) + ell(c) - a
    copies = 1 + sum(1 if triple(x, s) == c else 0 for s in range(3))
    total = sum(split2(x, y, p, i, j) * dual(ell(r), ell(c), k, col(r), p) / pairing(a, a + above(x, y) - below(x, y, p)) if below(x, y, p) <= a + above(x, y) and above(x, y) <= a + below(x, y, p) else 0 for p in range(dim(c)))
    return -total * (dim(r) * copies) * portion(triple(x, 4) + y, z) / ((2 * a + 1) * stabilizer(term(find(2, x, y, 0, 0), 6)))
def flow_at(x: Nat, y: Nat, z: Nat, i: Nat, j: Nat) -> Real:
    return flow_part(x, y, z, i, j) if z < triple(x, 3) and i <= 2 * inner(x, j) and linked(x, y, z, outer(x, i, j)) == 1 else 0
@table(mstart(nN))
def flow_table(e: Nat) -> Real:
    n = mowner(e)
    x = node(n, 2)
    return flow_at(x, n - triple(x, 4), (e - mstart(n)) // dim(triple(x, 2)) // dim(triple(x, 0)), (e - mstart(n)) // dim(triple(x, 2)) % dim(triple(x, 0)), (e - mstart(n)) % dim(triple(x, 2)))
def flow(x: Nat, y: Nat, p: Nat, q: Nat, j: Nat) -> Real:
    n = triple(x, 4) + y
    e = mstart(n) + ((p * dim(triple(x, 0)) + q) * dim(triple(x, 2)) + j)
    return flow_table(e) if mowner(e) == n and node(n, 2) == x and q < dim(triple(x, 0)) and j < dim(triple(x, 2)) else flow_at(x, y, p, q, j)

# ---- Exchanges: an invariant of five electrons, minus the same with the root and one other swapped.
assert all(ell(triple(x, 2)) <= ell(triple(x, 1)) for x in range(nE))
def join2_at(x: Nat, y: Nat, p: Nat, i: Nat, j: Nat) -> Real:
    return pairing(outer(x, i, j), outer(x, i, j) + above(x, y) - below(x, y, p)) * sum(flow(x, y, z, i, j) * clebsch(ell(ncls(x, z)), ell(ncls(x, y)), ell(ncls(x, z)) + ell(ncls(x, y)) - outer(x, i, j), col(ncls(x, z)), p) - flow(x, z, y, i, j) * clebsch(ell(ncls(x, y)), ell(ncls(x, z)), ell(ncls(x, y)) + ell(ncls(x, z)) - outer(x, i, j), p, col(ncls(x, z))) if i <= 2 * inner(x, j) and linked(x, y, z, outer(x, i, j)) == 1 else 0 for z in range(triple(x, 3)))
@table(nstart(nN))
def join2_table(e: Nat) -> Real:
    n = nowner(e)
    x = node(n, 2)
    return join2_at(x, n - triple(x, 4), (e - nstart(n)) // dim(triple(x, 2)) // dim(triple(x, 0)), (e - nstart(n)) // dim(triple(x, 2)) % dim(triple(x, 0)), (e - nstart(n)) % dim(triple(x, 2)))
def join2(x: Nat, y: Nat, p: Nat, q: Nat, j: Nat) -> Real:
    n = triple(x, 4) + y
    e = nstart(n) + ((p * dim(triple(x, 0)) + q) * dim(triple(x, 2)) + j)
    return join2_table(e) if nowner(e) == n and node(n, 2) == x and q < dim(triple(x, 0)) and j < dim(triple(x, 2)) else join2_at(x, y, p, q, j)
def join1_at(x: Nat, y: Nat, p: Nat, q: Nat, j: Nat) -> Real:
    return sum(clebsch(inner(x, j), ell(triple(x, 0)), i, inner(x, j) + ell(triple(x, 0)) + above(x, y) - (below(x, y, p) + q), q) * join2(x, y, p, i, j) for i in range(dim(triple(x, 0))))
@table(nstart(nN))
def join1_table(e: Nat) -> Real:
    n = nowner(e)
    x = node(n, 2)
    return join1_at(x, n - triple(x, 4), (e - nstart(n)) // dim(triple(x, 2)) // dim(triple(x, 0)), (e - nstart(n)) // dim(triple(x, 2)) % dim(triple(x, 0)), (e - nstart(n)) % dim(triple(x, 2)))
def join1(x: Nat, y: Nat, p: Nat, q: Nat, j: Nat) -> Real:
    n = triple(x, 4) + y
    e = nstart(n) + ((p * dim(triple(x, 0)) + q) * dim(triple(x, 2)) + j)
    return join1_table(e) if nowner(e) == n and node(n, 2) == x and q < dim(triple(x, 0)) and j < dim(triple(x, 2)) else join1_at(x, y, p, q, j)
def exchange(x: Nat, y: Nat, p0: Nat, p1: Nat, p2: Nat, p3: Nat) -> Real:
    return sum(clebsch(ell(triple(x, 1)), ell(triple(x, 2)), j, p2, p3) * join1(x, y, p0, p1, j) for j in range(dim(triple(x, 2))))

# ---- The squares absorb the remainder, so that all the terms add up to exactly zero.
def stage3(k: Nat, x: Nat, y: Nat, z: Nat, w: Nat, p0: Nat, p1: Nat, p2: Nat, p3: Nat) -> Real:
    return exchange(x, y, p0, p1, p2, p3) if k == 2 else stage2(k, x, y, z, w, p0, p1, p2, p3)
# Left out here: 28 repetitive lines, which define sum3_term, sum3_full, sum3_at, sum3_table, sum3, sum3_for, sym3_full, sym3_at, sym3_table, sym3, sym3_for.

def share(t: Nat) -> Real:
    return weight(t) if term(t, 0) < 2 else 0
@table(nF)
def shares(f: Nat) -> Real:
    return sum(share(family(f, 5) + k) for k in range(family(f, 6))) * stabilizer(f)
assert all(0 < shares(f) for f in range(nF))
def final(t: Nat, p0: Nat, p1: Nat, p2: Nat, p3: Nat) -> Real:
    return stage3(term(t, 0), term(t, 1), term(t, 2), term(t, 3), term(t, 4), p0, p1, p2, p3) - share(t) / shares(term(t, 6)) * sym3_for(t, p0, p1, p2, p3)

# ---- The one-root squares.
def gram(x: Nat, p: Nat, q: Nat, y: Nat, r: Nat, s: Nat) -> Real:
    return sign(r + s + ell(pair(y, 0)) + ell(pair(y, 1)) + ell(pair(y, 2) % 3)) * final(find(0, x, y, 0, 0), p, q, 2 * ell(pair(y, 0)) - r, 2 * ell(pair(y, 1)) - s)
def listed(b: Nat, i: Nat, k: Nat) -> Nat:
    return feature(block(b, 1) + i, k)
assert all(block_at(x, p, q) < nG and place(x, p, q) < block(block_at(x, p, q), 0) and listed(block_at(x, p, q), place(x, p, q), 0) == x and listed(block_at(x, p, q), place(x, p, q), 1) == p and listed(block_at(x, p, q), place(x, p, q), 2) == q for x in range(nP) for p in range(dim(pair(x, 0))) for q in range(dim(pair(x, 1))))
assert all(psd(block(b, 0), lambda i, j: gram(listed(b, i, 0), listed(b, i, 1), listed(b, i, 2), listed(b, j, 0), listed(b, j, 1), listed(b, j, 2))) for b in range(nG))

# ---- The two-root squares. The roots are 4 angle(v) apart, and every entry is a trigonometric polynomial of degree nD in 2 angle(v).
def angle(v: Nat) -> Real:
    return pi * v / nA
def wigner(n: Nat, p: Nat, q: Nat, c: Real, s: Real) -> Real:
    return sum(binom(q, i) * binom(n - q, p - i) * c ** i * s ** (q - i) * (-s) ** (p - i) * c ** (n - q - (p - i)) if i <= p and p <= i + (n - q) else 0 for i in range(q + 1))
@table(nA, nC, 2 * nY)
def harmonic(v: Nat, c: Nat, p: Nat) -> Real:
    return wigner(2 * ell(c), p, col(c), cos(2 * angle(v)), sin(2 * angle(v)))
@table(nA, nL, 2 * nL, 2 * nL)
def rotation(v: Nat, l: Nat, p: Nat, q: Nat) -> Real:
    return wigner(2 * l, p, q, cos(angle(v)), sin(angle(v)))
def minorant(k: Nat) -> Real: ...
def chebyshev(k: Nat, t: Real, a: Real, b: Real) -> Real:
    return a if k == 0 else chebyshev(k - 1, t, b, 2 * t * b - a)
def repulsion(u: Real) -> Real:
    return sum(minorant(k) * chebyshev(k, 1 - u / 2, 1, 1 - u / 2) for k in range(nV + 1))

def slot(x: Nat, p: Nat, y: Nat, q: Nat, z: Nat) -> Nat:
    return first(code(kind(x, 1)) + code(kind(y, 1)), z, kind(x, 0), kind(y, 0), 0, p, q, 0)
def flat(e: Nat, i: Nat) -> Nat: ...
def moved(x: Nat, p: Nat, y: Nat, q: Nat, z: Nat) -> Real:
    return final(find(1, x, y, z, 0), slot(x, p, y, q, z), p, q, 0) * number
def mate(x: Nat, z: Nat) -> Nat:
    return x if z % 3 == 0 else kind(x, 3)
@table(nK, 2 * nL, nK, 2 * nL)
def own(x: Nat, p: Nat, y: Nat, q: Nat) -> Real:
    return sum(moved(mate(x, z), p, y, q, z) if has_move(mate(x, z), y, z) == 1 and slot(mate(x, z), p, y, q, z) == col(z) else 0 for z in range(nC)) / (real(number) - 1) if p < dim(kind(x, 0)) and q < dim(kind(y, 0)) else 0
def tug(x: Nat, y: Nat, z: Nat, w: Nat, p0: Nat, p1: Nat, p2: Nat, p3: Nat) -> Real:
    return field(x, y, z, w, p0, p1, p2, p3) if has_parts(x, y, z, w) == 1 else 0
def pull_at(b: Nat, l: Nat, r: Nat, x: Nat, p: Nat, y: Nat, q: Nat) -> Real:
    return tug(b, l, x, y, first(0, b, 3 * l, 3 * x, 3 * y, r, p, q), r, p, q) + tug(b, x, l, y, first(0, b, 3 * l, 3 * x, 3 * y, r, p, q), p, r, q) + tug(b, x, y, l, first(0, b, 3 * l, 3 * x, 3 * y, r, p, q), p, q, r) if first(0, b, 3 * l, 3 * x, 3 * y, r, p, q) < dim(b) else 0
@table(nL * nL, nL * nL, 2 * nL - 2, nL * nL)
def pull_table(e: Nat, f: Nat, k: Nat, g: Nat) -> Real:
    return pull_at(3 * k // 2 + 1, flat(g, 0), flat(g, 1), flat(e, 0), flat(e, 1), flat(f, 0), flat(f, 1))
def pull(b: Nat, l: Nat, r: Nat, x: Nat, p: Nat, y: Nat, q: Nat) -> Real:
    return pull_table(x * x + p, y * y + q, 2 * b // 3, l * l + r) if (l < nL and b + 3 < 3 * nL) and 3 * (2 * b // 3) // 2 + 1 == b and flat(l * l + r, 0) == l and flat(l * l + r, 1) == r and flat(x * x + p, 0) == x and flat(x * x + p, 1) == p and flat(y * y + q, 0) == y and flat(y * y + q, 1) == q else pull_at(b, l, r, x, p, y, q)
def contact(v: Nat, x: Nat, p: Nat, y: Nat, q: Nat) -> Real:
    return sum(sum(pull(b, l, r, x, p, y, q) * harmonic(v, b, first(0, b, 3 * l, 3 * x, 3 * y, r, p, q)) * harmonic(v, 3 * l - b % 3, r) if first(0, b, 3 * l, 3 * x, 3 * y, r, p, q) < dim(b) else 0 for r in range(dim(3 * l))) * l if has_parts(b, l, x, y) == 1 or has_parts(b, x, l, y) == 1 or has_parts(b, x, y, l) == 1 else 0 for b in range(nC) for l in range(nY))
# Only the parts of the kernel that can be nonzero are stored.
@table(nK * nK + 1)
def kstart(n: Nat) -> Nat:
    return 0 if n == 0 else kstart(n - 1) + (dim(kind((n - 1) % nK, 0)) * dim(kind((n - 1) // nK, 0)) if 0 < reach((n - 1) % nK, (n - 1) // nK) or max((n - 1) % nK, (n - 1) // nK) < nL else 0)
@table(kstart(nK * nK), 4)
def entry(e: Nat, i: Nat) -> Nat:
    n = sum(1 if kstart(k + 1) <= e else 0 for k in range(nK * nK))
    return sel(i, n % nK, (e - kstart(n)) % dim(kind(n % nK, 0)), n // nK, (e - kstart(n)) // dim(kind(n % nK, 0)))
def spot(x: Nat, p: Nat, y: Nat, q: Nat) -> Nat:
    return kstart(y * nK + x) + q * dim(kind(x, 0)) + p
def moved_safe(x: Nat, p: Nat, y: Nat, q: Nat, z: Nat) -> Real:
    return moved(x, p, y, q, z) if has_move(x, y, z) == 1 and slot(x, p, y, q, z) < dim(z) else 0
def carrier(x: Nat, l: Nat) -> Nat:
    return 3 * l - (3 - kind(x, 2)) % 3
@table(kstart(nK * nK), nY)
def moved_table(e: Nat, l: Nat) -> Real:
    return moved_safe(entry(e, 0), entry(e, 1), entry(e, 2), entry(e, 3), carrier(entry(e, 0), l))
def carried(x: Nat, p: Nat, y: Nat, q: Nat, z: Nat) -> Real:
    e = spot(x, p, y, q)
    return moved_table(e, ell(z)) if entry(e, 0) == x and entry(e, 1) == p and entry(e, 2) == y and entry(e, 3) == q and carrier(x, ell(z)) == z else moved(x, p, y, q, z)
def kernel_at(v: Nat, x: Nat, p: Nat, y: Nat, q: Nat) -> Real:
    return sum(carried(x, p, y, q, z) * harmonic(v, z, slot(x, p, y, q, z)) if has_move(x, y, z) == 1 and slot(x, p, y, q, z) < dim(z) else 0 for z in range(min(nC, reach(x, y)))) + own(x, p, y, q) - (contact(v, x, p, y, q) if x < nL and y < nL else 0) + (repulsion((2 * sin(2 * angle(v))) ** 2) / (2 * real(number) ** 2) if x == 0 and y == 0 else 0)
@table(nA, kstart(nK * nK))
def kernel_table(v: Nat, e: Nat) -> Real:
    return kernel_at(v, entry(e, 0), entry(e, 1), entry(e, 2), entry(e, 3))
def kernel(v: Nat, x: Nat, p: Nat, y: Nat, q: Nat) -> Real:
    e = spot(x, p, y, q)
    return kernel_table(v, e) if entry(e, 0) == x and entry(e, 1) == p and entry(e, 2) == y and entry(e, 3) == q else kernel_at(v, x, p, y, q)

assert 0 < nL and nL <= nK and nL <= nY and 2 * nV < nD and 4 * (nL - 1) + 2 * max(nV, nY) <= nD
assert all(has_parts(x, y, z, w) != 1 or 4 * (nL - 1) + 2 * (ell(x) + max(y, max(z, w))) <= nD for x in range(nC) for y in range(nY) for z in range(nY) for w in range(nY))
assert all(kind(x, 0) == 3 * x and kind(x, 1) == 0 and kind(x, 2) == 0 for x in range(nL))
assert all(ell(kind(x, 0)) < nL and (kind(x, 3) < nK and kind(kind(x, 3), 3) == x and kind(kind(x, 3), 0) == kind(x, 0) and kind(kind(x, 3), 1) == kind(x, 2) and kind(kind(x, 3), 2) == kind(x, 1)) and kind(x, 4) < nK and kind(kind(x, 4), 0) == bar(kind(x, 0)) and kind(kind(x, 4), 1) == bar(kind(x, 1)) and kind(kind(x, 4), 2) == bar(kind(x, 2)) for x in range(nK))

# In the frame halfway between the roots, the two reflections split the features into four real blocks.
def width(b: Nat, i: Nat) -> Nat: ...  # size, and how many features involve only the roots
def members(b: Nat, i: Nat) -> Nat: ...
def member(b: Nat, i: Nat, k: Nat, j: Nat) -> Nat: ...
def member_weight(b: Nat, i: Nat, k: Nat) -> Real: ...
def swapped(b: Nat, x: Nat, p: Nat, y: Nat, q: Nat) -> Real:
    return (real(1) if x == y and p == q else 0) + (sign(b + p + ell(kind(x, 0)) + ell(kind(x, 1) % 3) + ell(kind(x, 2) % 3)) if kind(x, 3) == y and p == q else 0)
def projector(b: Nat, x: Nat, p: Nat, y: Nat, q: Nat) -> Real:
    return swapped(b, x, p, y, q) + sign(b // 2 + p + ell(kind(x, 0)) + ell(kind(x, 1) % 3) + ell(kind(x, 2) % 3)) * swapped(b, kind(x, 4), 2 * ell(kind(x, 0)) - p, y, q)
assert all(0 < members(b, i) and all(member(b, i, k, 0) < nK and member(b, i, k, 1) < dim(kind(member(b, i, k, 0), 0)) for k in range(members(b, i))) for b in range(4) for i in range(width(b, 0)))
assert all(projector(b, x, p, y, q) == sum(member_weight(b, i, k) * projector(b, member(b, i, 0, 0), member(b, i, 0, 1), y, q) if member(b, i, k, 0) == x and member(b, i, k, 1) == p else 0 for i in range(width(b, 0)) for k in range(members(b, i))) for x in range(nK) for p in range(dim(kind(x, 0))) for y in range(nK) for q in range(dim(kind(y, 0))) for b in range(4))
def half_at(v: Nat, b: Nat, i: Nat, y: Nat, q: Nat) -> Real:
    return sum(member_weight(b, i, k) * sum(rotation(v, ell(kind(member(b, i, k, 0), 0)), p, member(b, i, k, 1)) * kernel(v, member(b, i, k, 0), p, y, q) for p in range(dim(kind(member(b, i, k, 0), 0)))) for k in range(members(b, i)))
@table(nA, 4, nB, nX)
def half_table(v: Nat, b: Nat, i: Nat, f: Nat) -> Real:
    return half_at(v, b, i, flat(f, 0), flat(f, 1))
def half(v: Nat, b: Nat, i: Nat, y: Nat, q: Nat) -> Real:
    return half_table(v, b, i, kind(y, 5) + q) if flat(kind(y, 5) + q, 0) == y and flat(kind(y, 5) + q, 1) == q else half_at(v, b, i, y, q)
@table(nA, 4, nB, nB)
def whole(v: Nat, b: Nat, i: Nat, j: Nat) -> Real:
    return sum(member_weight(b, j, k) * sum(rotation(v, ell(kind(member(b, j, k, 0), 0)), p, member(b, j, k, 1)) * half(v, b, i, member(b, j, k, 0), p) for p in range(dim(kind(member(b, j, k, 0), 0)))) for k in range(members(b, j)))

# A triangular change of basis leaves the roots out of the sums, which makes the matrices vary more slowly.
def shear(b: Nat, i: Nat, j: Nat, m: Nat, k: Nat) -> Real: ...
@table(nA, 4, nB, 2)
def shift(v: Nat, b: Nat, i: Nat, j: Nat) -> Real:
    return 0 if i < width(b, 1) else sum(shear(b, i, j, m, 0) * cos(2 * m * angle(v)) + shear(b, i, j, m, 1) * sin(2 * m * angle(v)) for m in range(nL))
def sheared1(v: Nat, b: Nat, i: Nat, j: Nat) -> Real:
    return whole(v, b, i, j) + (sum(shift(v, b, k, i) * whole(v, b, k, j) for k in range(width(b, 0))) if i < width(b, 1) else 0)
def sheared2(v: Nat, b: Nat, i: Nat, j: Nat) -> Real:
    return sheared1(v, b, i, j) + (sum(shift(v, b, k, j) * sheared1(v, b, i, k) for k in range(width(b, 0))) if j < width(b, 1) else 0)
@table(4, nB, nB, nA)
def triangle(b: Nat, i: Nat, j: Nat, v: Nat) -> Real:
    return 0 if i < j else sign(b // 2) * (sheared2(v, b, i, j) + (sheared2(v, b, j, i) if j < i else 0))

# A trigonometric polynomial is a combination, with nonnegative weights at every angle, of nM + nD tests of its values at the nodes.
@table(nM)
def window(a: Nat) -> Real:
    return sin(pi * (a + 1) / (nM + 1))
@table(nA)
def damping(k: Nat) -> Real:
    return sum(window(a) * window(a + k - nD) if nD <= a + k and a + k - nD < nM else 0 for a in range(nM))
assert all(0 < damping(k) for k in range(nA))
@table(nM + nD, nA, 2)
def test_wave(g: Nat, k: Nat, i: Nat) -> Real:
    return (cos(2 * (real(k) - nD) * (pi * g / (nM + nD))) if i == 0 else sin(2 * (real(k) - nD) * (pi * g / (nM + nD)))) / damping(k)
@table(nA, nA, 2)
def node_wave(v: Nat, k: Nat, i: Nat) -> Real:
    return cos(2 * (real(k) - nD) * angle(v)) if i == 0 else sin(2 * (real(k) - nD) * angle(v))
@table(nM + nD, nA)
def test(g: Nat, v: Nat) -> Real:
    return sum(test_wave(g, k, 0) * node_wave(v, k, 0) + test_wave(g, k, 1) * node_wave(v, k, 1) for k in range(nA))
@table(nA)
def slack(v: Nat) -> Real:
    return 1 - 2 * sin(2 * angle(v)) * repulsion((2 * sin(2 * angle(v))) ** 2)
assert all(0 < sum(test(g, v) * slack(v) for v in range(nA)) for g in range(nM + nD))
assert all(psd(width(b, 0), lambda i, j: 0 if i < j else sum(test(g, v) * triangle(b, i, j, v) for v in range(nA))) for g in range(nM + nD) for b in range(4))
```

The certificate's arrays, by value or by size: pair: 306 × 4; block: 62 × 3; block_of: 2 × 133; feature: 26232 × 4; feature_scale: 26232; place: 306 × 66 × 19; kind: 68 × 6; flat: 698 × 2; reach: 68 × 68; move_start: 68 × 68; move_scale: 68; digit: 5 × 10525847; width = [[179, 2], [175, 1], [169, 1], [175, 1]]; members: 4 × 179; member: 4 × 179 × 4 × 2; member_weight: 4 × 179 × 4; shear: 4 × 179 × 2 × 10 × 2; triple: 3616 × 5; node: 47670 × 3; portion: 47670 × 161; by_parts: 97 × 33 × 33 × 33; term: 184503 × 7; family: 30690 × 7; weight: 184503; lookup: 14533392; lookup_start = [0, 93636, 542164, 589834, 589836, 4075725, 7561614, 11047503, 14533392]; perm: 24 × 4; unperm: 24 × 4; minorant: 42; sizes = [33, 10, 68, 698, 306, 62, 3616, 30690, 184503, 712, 179, 41, 118, 47670, 10].

## Proof

Comments that start with `-->` or `/->` are Lean's own output: what is new in the first goal and its hypotheses before the next tactic, apart from very long entries. In them, … is a subterm that hasn't changed since that goal or hypothesis was last shown.

```lean
/-! A bootstrap bound for electrons on a sphere. `solver/README.md` has the argument in words. -/

/-! # SU(2), and its irreducible representations on binary forms -/
noncomputable section
namespace QT
open Finset ComplexConjugate

/-- The matrix with the columns `(a, b)` and `(-conj b, conj a)`. -/
def G : Type := {p : ℂ × ℂ // p.1 * conj p.1 + p.2 * conj p.2 = 1}
def G.a (g : G) : ℂ := g.1.1
def G.b (g : G) : ℂ := g.1.2
lemma G.unit (g : G) : g.a * conj g.a + g.b * conj g.b = 1 := g.2
def G.mk (a b : ℂ) (h : a * conj a + b * conj b = 1) : G := ⟨(a, b), h⟩
@[simp] lemma G.mk_a (a b h) : (G.mk a b h).a = a := rfl
@[simp] lemma G.mk_b (a b h) : (G.mk a b h).b = b := rfl
@[ext] lemma G.ext {g h : G} (ha : g.a = h.a) (hb : g.b = h.b) : g = h := Subtype.ext (Prod.ext ha hb)
instance : Mul G := ⟨fun g h => G.mk (g.a * h.a - conj g.b * h.b) (g.b * h.a + conj g.a * h.b) (by
  --> ⊢ (g.a * h.a - (starRingEnd ℂ) g.b * h.b) * (starRingEnd ℂ) (g.a * h.a - (starRingEnd ℂ) g.b * h.b) + (g.b * h.a + (starRingEnd ℂ) g.a * h.b) * (starRingEnd ℂ) (g.b * h.a + (starRingEnd ℂ) g.a * h.b) = 1
  simp only [map_sub, map_mul, map_add, Complex.conj_conj]
  --> ⊢ … * ((starRingEnd ℂ) g.a * (starRingEnd ℂ) h.a - g.b * (starRingEnd ℂ) h.b) + … * ((starRingEnd ℂ) g.b * (starRingEnd ℂ) h.a + g.a * (starRingEnd ℂ) h.b) = 1
  linear_combination (h.a * conj h.a + h.b * conj h.b) * g.unit + h.unit)⟩
instance : One G := ⟨G.mk 1 0 (by simp)⟩
instance : Inv G := ⟨fun g => G.mk (conj g.a) (-g.b) (by simp; /-> ⊢ (starRingEnd ℂ) g.a * g.a + g.b * (starRingEnd ℂ) g.b = 1 -/ linear_combination g.unit)⟩
@[simp] lemma G.mul_a (g h : G) : (g * h).a = g.a * h.a - conj g.b * h.b := rfl
@[simp] lemma G.mul_b (g h : G) : (g * h).b = g.b * h.a + conj g.a * h.b := rfl
@[simp] lemma G.one_a : (1 : G).a = 1 := rfl
@[simp] lemma G.one_b : (1 : G).b = 0 := rfl
@[simp] lemma G.inv_a (g : G) : g⁻¹.a = conj g.a := rfl
@[simp] lemma G.inv_b (g : G) : g⁻¹.b = -g.b := rfl
instance : Group G := Group.ofLeftAxioms (fun a b c => by ext <;> simp <;> ring) (fun a => by ext <;> simp)
  (fun g => by
    --> ⊢ g⁻¹ * g = 1
    ext
    --> ⊢ (g⁻¹ * g).a = G.a 1
    · simp; /-> ⊢ (starRingEnd ℂ) g.a * g.a + (starRingEnd ℂ) g.b * g.b = 1 -/ linear_combination g.unit
    --> ⊢ (g⁻¹ * g).b = G.b 1
    · simp; /-> ⊢ -(g.b * g.a) + g.a * g.b = 0 -/ ring)
instance : MetricSpace G := inferInstanceAs (MetricSpace {p : ℂ × ℂ // p.1 * conj p.1 + p.2 * conj p.2 = 1})
@[fun_prop] lemma G.cont_a : Continuous G.a := continuous_fst.comp continuous_subtype_val
@[fun_prop] lemma G.cont_b : Continuous G.b := continuous_snd.comp continuous_subtype_val
lemma G.cont {X} [TopologicalSpace X] {f : X → G} (ha : Continuous fun x => (f x).a)
    (hb : Continuous fun x => (f x).b) : Continuous f := continuous_induced_rng.2 (ha.prodMk hb)
instance : IsTopologicalGroup G where
  continuous_mul := G.cont (by simp only [G.mul_a]; fun_prop) (by simp only [G.mul_b]; /-> ⊢ Continuous fun x => x.1.b * x.2.a + (starRingEnd ℂ) x.1.a * x.2.b -/ fun_prop)
  continuous_inv := G.cont (by simp only [G.inv_a]; fun_prop) (by simp only [G.inv_b]; /-> ⊢ Continuous fun x => -x.b -/ fun_prop)
lemma G.norms (g : G) : ‖g.a‖ ^ 2 + ‖g.b‖ ^ 2 = 1 := by
  have := g.unit
  --> this : g.a * (starRingEnd ℂ) g.a + g.b * (starRingEnd ℂ) g.b = 1
  rw [Complex.mul_conj', Complex.mul_conj'] at this
  --> this : ↑‖g.a‖ ^ 2 + ↑‖g.b‖ ^ 2 = 1
  exact_mod_cast this
instance : CompactSpace G := by
  have : IsCompact {p : ℂ × ℂ | p.1 * conj p.1 + p.2 * conj p.2 = 1} := by
    refine (isCompact_closedBall 0 1).of_isClosed_subset (isClosed_eq (by fun_prop) (by fun_prop)) fun p hp => ?_
    --> p : ℂ × ℂ;  hp : p ∈ {p | p.1 * (starRingEnd ℂ) p.1 + p.2 * (starRingEnd ℂ) p.2 = 1}
    --> ⊢ p ∈ Metric.closedBall 0 1
    have := (G.mk p.1 p.2 hp).norms
    --> this : ‖(G.mk p.1 p.2 hp).a‖ ^ 2 + ‖(G.mk p.1 p.2 hp).b‖ ^ 2 = 1
    simp only [G.mk_a, G.mk_b] at this
    --> this : ‖p.1‖ ^ 2 + ‖p.2‖ ^ 2 = 1
    rw [mem_closedBall_zero_iff, norm_prod_le_iff]
    --> ⊢ ‖p.1‖ ≤ 1 ∧ ‖p.2‖ ≤ 1
    constructor <;> nlinarith [norm_nonneg p.1, norm_nonneg p.2]
  exact isCompact_iff_compactSpace.1 this
instance : MeasurableSpace G := borel G
instance : BorelSpace G := ⟨rfl⟩

def ee (x : ℝ) : ℂ := Complex.exp (x * Complex.I)
lemma ee_add (x y) : ee (x + y) = ee x * ee y := by simp [ee, add_mul, Complex.exp_add]
@[simp] lemma ee_zero : ee 0 = 1 := by simp [ee]
@[simp] lemma ee_conj (x) : conj (ee x) = ee (-x) := by simp [ee, ← Complex.exp_conj]
lemma ee_pow (x) (n : ℕ) : ee x ^ n = ee (n * x) := by simp [ee, ← Complex.exp_nat_mul, mul_assoc]
def rz (t : ℝ) : G := G.mk (ee t) 0 (by simp [← ee_add])
def ry (t : ℝ) : G := G.mk (Real.cos t) (Real.sin t) (by
  --> ⊢ ↑(Real.cos t) * (starRingEnd ℂ) ↑(Real.cos t) + ↑(Real.sin t) * (starRingEnd ℂ) ↑(Real.sin t) = 1
  simp only [Complex.conj_ofReal]; norm_cast; /-> ⊢ Real.cos t * Real.cos t + Real.sin t * Real.sin t = 1 -/ nlinarith [Real.cos_sq_add_sin_sq t])
lemma rz_add (s t) : rz (s + t) = rz s * rz t := by ext <;> simp [rz, ee_add]
lemma rz_inv (t) : (rz t)⁻¹ = rz (-t) := by ext <;> simp [rz]
lemma ry_add (s t) : ry (s + t) = ry s * ry t := by
  ext <;> simp only [ry, G.mul_a, G.mul_b, G.mk_a, G.mk_b, Complex.conj_ofReal, Real.cos_add, Real.sin_add] <;> norm_cast
@[simp] lemma ry_zero : ry 0 = 1 := by ext <;> simp [ry]
lemma ry_inv (t) : (ry t)⁻¹ = ry (-t) := inv_eq_of_mul_eq_one_right (by simp [← ry_add])
lemma euler (g : G) : ∃ s α t, g = rz s * ry (2 * α) * rz t := by
  have h := g.norms
  --> h : ‖g.a‖ ^ 2 + ‖g.b‖ ^ 2 = 1
  refine ⟨(g.a.arg - g.b.arg) / 2, Real.arccos ‖g.a‖ / 2, (g.a.arg + g.b.arg) / 2, ?_⟩
  --> ⊢ g = rz ((g.a.arg - g.b.arg) / 2) * ry (2 * (Real.arccos ‖g.a‖ / 2)) * rz ((g.a.arg + g.b.arg) / 2)
  have hc : Real.cos (Real.arccos ‖g.a‖) = ‖g.a‖ := Real.cos_arccos (by linarith [norm_nonneg g.a]) (by nlinarith [norm_nonneg g.a])
  have hs : Real.sin (Real.arccos ‖g.a‖) = ‖g.b‖ := by rw [Real.sin_arccos, ← h]; /-> ⊢ √(‖g.a‖ ^ 2 + ‖g.b‖ ^ 2 - ‖g.a‖ ^ 2) = ‖g.b‖ -/ simp
  have p (z : ℂ) : z = ‖z‖ * ee z.arg := (Complex.norm_mul_exp_arg_mul_I z).symm
  rw [mul_div_cancel₀ _ two_ne_zero]
  --> ⊢ g = rz ((g.a.arg - g.b.arg) / 2) * ry (Real.arccos ‖g.a‖) * rz ((g.a.arg + g.b.arg) / 2)
  ext <;> simp only [rz, ry, hc, hs, G.mul_a, G.mul_b, G.mk_a, G.mk_b, map_zero, zero_mul, mul_zero, sub_zero, add_zero, zero_add, ee_conj] <;>
    rw [mul_right_comm, ← ee_add, mul_comm] <;> refine (p _).trans ?_ <;> congr 2 <;> ring

def mono (n p : ℕ) (x y : ℂ) : ℂ := x ^ p * y ^ (n - p)
def form (n : ℕ) (A : ℕ → ℂ) (x y : ℂ) : ℂ := ∑ p ∈ range (n + 1), A p * mono n p x y
lemma form_inj {n A B} (h : ∀ x y, form n A x y = form n B x y) {p} (hp : p ≤ n) : A p = B p := by
  have : ∑ p ∈ range (n + 1), Polynomial.monomial p (A p) = ∑ p ∈ range (n + 1), Polynomial.monomial p (B p) :=
    Polynomial.funext fun x => by simpa [Polynomial.eval_finsetSum, form, mono] using h x 1
  simpa [Polynomial.coeff_monomial, Nat.lt_succ_iff, hp] using congrArg (·.coeff p) this
lemma form_sum {ι} (s : Finset ι) (n) (A : ι → ℕ → ℂ) (c : ι → ℂ) (x y) :
    form n (fun p => ∑ i ∈ s, A i p * c i) x y = ∑ i ∈ s, c i * form n (A i) x y := by
  simp only [form, sum_mul, mul_sum]; rw [sum_comm]; congr! 2; /-> x✝¹ : ι;  a✝¹ : x✝¹ ∈ s;  a✝ : x✝ ∈ range (n + 1)  ⊢ A x✝¹ x✝ * c x✝¹ * mono n x✝ x y = c x✝¹ * (A x✝¹ x✝ * mono n x✝ x y) -/ ring
lemma form_mul (n) (A : ℕ → ℂ) (c x y) : form n (fun p => c * A p) x y = c * form n A x y := by
  simp only [form, mul_sum, mul_assoc]

/-- A coefficient of `(a x + b y) ^ q * (c x + d y) ^ r`. -/
def cf {R} [CommRing R] (q r p : ℕ) (a b c d : R) : R := ∑ i ∈ range (q + 1),
  if i ≤ p ∧ p ≤ i + r then (q.choose i : R) * (r.choose (p - i) : R) * a ^ i * b ^ (q - i) * c ^ (p - i) * d ^ (r - (p - i)) else 0
lemma sum_shift {R} [AddCommMonoid R] (f : ℕ → R) {i r n : ℕ} (h : i + r ≤ n) :
    ∑ p ∈ range (n + 1), (if i ≤ p ∧ p ≤ i + r then f p else 0) = ∑ j ∈ range (r + 1), f (i + j) := by
  rw [← sum_filter]; symm
  --> ⊢ ∑ j ∈ range (r + 1), f (i + j) = ∑ a ∈ range (n + 1) with i ≤ a ∧ a ≤ i + r, f a
  refine sum_bij' (fun j _ => i + j) (fun p _ => p - i) ?_ ?_ ?_ ?_ ?_ <;> simp <;> omega
lemma form_cf (q r a b c d x y) : form (q + r) (fun p => cf q r p a b c d) x y = (a * x + b * y) ^ q * (c * x + d * y) ^ r := by
  simp only [form, cf, add_pow, sum_mul]; rw [sum_comm]
  --> ⊢ ∑ y_1 ∈ range (q + 1), ∑ x_1 ∈ range (q + r + 1), (if y_1 ≤ x_1 ∧ x_1 ≤ y_1 + r then ↑(q.choose y_1) * ↑(r.choose (x_1 - y_1)) * a ^ y_1 * b ^ (q - y_1) * c ^ (x_1 - y_1) * d ^ (r - (x_1 - y_1)) else 0) * mono (q + r) x_1 x y = ∑ i ∈ range (q + 1), (a * x) ^ i * (b * y) ^ (q - i) * ↑(q.choose i) * ∑ m ∈ range (r + 1), (c * x) ^ m * (d * y) ^ (r - m) * ↑(r.choose m)
  refine sum_congr rfl fun i hi => ?_
  --> i : ℕ;  hi : i ∈ range (q + 1)
  --> ⊢ ∑ x_1 ∈ range (q + r + 1), (if i ≤ x_1 ∧ x_1 ≤ i + r then ↑(q.choose i) * ↑(r.choose (x_1 - i)) * a ^ i * b ^ (q - i) * c ^ (x_1 - i) * d ^ (r - (x_1 - i)) else 0) * mono (q + r) x_1 x y = …
  rw [mem_range] at hi
  --> hi : i < q + 1
  simp only [ite_mul, zero_mul]; rw [sum_shift _ (by omega), mul_sum]
  --> ⊢ ∑ j ∈ range (r + 1), ↑(q.choose i) * ↑(r.choose (i + j - i)) * a ^ i * b ^ (q - i) * c ^ (i + j - i) * d ^ (r - (i + j - i)) * mono (q + r) (i + j) x y = ∑ i_1 ∈ range (r + 1), … * ((c * x) ^ i_1 * (d * y) ^ (r - i_1) * ↑(r.choose i_1))
  refine sum_congr rfl fun j hj => ?_
  --> j : ℕ;  hj : j ∈ range (r + 1)  ⊢ … = … * ((c * x) ^ j * (d * y) ^ (r - j) * ↑(r.choose j))
  rw [mem_range] at hj
  --> hj : j < r + 1
  rw [mono, Nat.add_sub_cancel_left, show q + r - (i + j) = (q - i) + (r - j) by omega]; /-> ⊢ ↑(q.choose i) * ↑(r.choose j) * a ^ i * b ^ (q - i) * c ^ j * d ^ (r - j) * (x ^ (i + j) * y ^ (q - i + (r - j))) = … -/ ring

def D (n p q : ℕ) (g : G) : ℂ := cf q (n - q) p g.a g.b (-conj g.b) (conj g.a)
lemma form_D {n q} (h : q ≤ n) (g x y) :
    form n (fun p => D n p q g) x y = mono n q (g.a * x + g.b * y) (-conj g.b * x + conj g.a * y) := by
  have := form_cf q (n - q) g.a g.b (-conj g.b) (conj g.a) x y
  --> this : form (q + (n - q)) (fun p => cf q (n - q) p g.a g.b (-(starRingEnd ℂ) g.b) ((starRingEnd ℂ) g.a)) x y = (g.a * x + g.b * y) ^ q * (-(starRingEnd ℂ) g.b * x + (starRingEnd ℂ) g.a * y) ^ (n - q)
  rwa [Nat.add_sub_cancel' h] at this
@[simp] lemma D_zero (g) : D 0 0 0 g = 1 := by simp [D, cf]
lemma D_mul {n p q} (hp : p ≤ n) (hq : q ≤ n) (g h) : D n p q (g * h) = ∑ r ∈ range (n + 1), D n p r g * D n r q h := by
  refine form_inj (A := fun p => D n p q (g * h)) (B := fun p => ∑ r ∈ range (n + 1), D n p r g * D n r q h) (fun x y => ?_) hp
  --> x y : ℂ
  --> ⊢ form n (fun p => D n p q (g * h)) x y = form n (fun p => ∑ r ∈ range (n + 1), D n p r g * D n r q h) x y
  rw [form_sum, sum_congr rfl fun r hr => by rw [form_D (mem_range_succ_iff.1 hr)], ← form, form_D hq, form_D hq]
  --> ⊢ mono n q ((g * h).a * x + (g * h).b * y) (-(starRingEnd ℂ) (g * h).b * x + (starRingEnd ℂ) (g * h).a * y) = mono n q (h.a * (g.a * x + g.b * y) + h.b * (-(starRingEnd ℂ) g.b * x + (starRingEnd ℂ) g.a * y)) (-(starRingEnd ℂ) h.b * (g.a * x + g.b * y) + (starRingEnd ℂ) h.a * (-(starRingEnd ℂ) g.b * x + (starRingEnd ℂ) g.a * y))
  congr 1 <;> simp <;> ring
lemma D_rz {n p q} (hp : p ≤ n) (hq : q ≤ n) (t) : D n p q (rz t) = if p = q then ee ((2 * q - n) * t) else 0 := by
  refine form_inj (A := fun p => D n p q (rz t)) (B := fun p => if p = q then ee ((2 * q - n) * t) else 0) (fun x y => ?_) hp
  --> x y : ℂ
  --> ⊢ form n (fun p => D n p q (rz t)) x y = form n (fun p => if p = q then ee ((2 * ↑q - ↑n) * t) else 0) x y
  rw [form_D hq, show (2 * q - n) * t = q * t + (n - q : ℕ) * -t by push_cast [hq]; ring, ee_add, ← ee_pow, ← ee_pow]
  --> ⊢ mono n q ((rz t).a * x + (rz t).b * y) (-(starRingEnd ℂ) (rz t).b * x + (starRingEnd ℂ) (rz t).a * y) = form n (fun p => if p = q then ee t ^ q * ee (-t) ^ (n - q) else 0) x y
  simp [form, hq, mono, rz]; /-> ⊢ (ee t * x) ^ q * (ee (-t) * y) ^ (n - q) = ee t ^ q * ee (-t) ^ (n - q) * (x ^ q * y ^ (n - q)) -/ ring
lemma D_one {n p q} (hp : p ≤ n) (hq : q ≤ n) : D n p q 1 = if p = q then 1 else 0 := by
  have : (1 : G) = rz 0 := by ext <;> simp [rz]
  simp [this, D_rz hp hq]
lemma D_left {n p q} (hp : p ≤ n) (hq : q ≤ n) (t g) : D n p q (rz t * g) = ee ((2 * p - n) * t) * D n p q g := by
  rw [D_mul hp hq, sum_congr rfl fun r hr => by rw [D_rz hp (mem_range_succ_iff.1 hr)]]; /-> ⊢ ∑ r ∈ range (n + 1), (if p = r then ee ((2 * ↑r - ↑n) * t) else 0) * D n r q g = ee ((2 * ↑p - ↑n) * t) * D n p q g -/ simp [hp]
lemma D_right {n p q} (hp : p ≤ n) (hq : q ≤ n) (t g) : D n p q (g * rz t) = D n p q g * ee ((2 * q - n) * t) := by
  rw [D_mul hp hq, sum_congr rfl fun r hr => by rw [D_rz (mem_range_succ_iff.1 hr) hq]]; /-> ⊢ (∑ r ∈ range (n + 1), D n p r g * if r = q then ee ((2 * ↑q - ↑n) * t) else 0) = D n p q g * ee ((2 * ↑q - ↑n) * t) -/ simp [hq]
lemma D_conj {n p q} (hp : p ≤ n) (hq : q ≤ n) (g) : conj (D n p q g) = (-1) ^ q * ((-1) ^ p * D n (n - p) (n - q) g) := by
  refine form_inj (A := fun p => conj (D n p q g)) (B := fun p => (-1) ^ q * ((-1) ^ p * D n (n - p) (n - q) g)) (fun x y => ?_) hp
  --> x y : ℂ  ⊢ form n (fun p => (starRingEnd ℂ) (D n p q g)) x y = form n (fun p => …) x y
  have h1 : form n (fun p => conj (D n p q g)) x y = conj (form n (fun p => D n p q g) (conj x) (conj y)) := by simp [form, mono]
  have h2 : form n (fun p => (-1) ^ p * D n (n - p) (n - q) g) x y = form n (fun p => D n p (n - q) g) y (-x) := by
    rw [form, ← sum_range_reflect]
    --> ⊢ ∑ j ∈ range (n + 1), (-1) ^ (n + 1 - 1 - j) * D n (n - (n + 1 - 1 - j)) (n - q) g * mono n (n + 1 - 1 - j) x y = …
    refine sum_congr rfl fun r hr => ?_
    --> r : ℕ;  hr : r ∈ range (n + 1)
    --> ⊢ (-1) ^ (n + 1 - 1 - r) * D n (n - (n + 1 - 1 - r)) (n - q) g * mono n (n + 1 - 1 - r) x y = (fun p => D n p (n - q) g) r * mono n r y (-x)
    simp only [mono, Nat.add_sub_cancel, Nat.sub_sub_self (mem_range_succ_iff.1 hr)]; rw [neg_pow x]; /-> ⊢ (-1) ^ (n - r) * D n r (n - q) g * (x ^ (n - r) * y ^ r) = D n r (n - q) g * (y ^ r * ((-1) ^ (n - r) * x ^ (n - r))) -/ ring
  rw [form_mul, h1, h2, form_D hq, form_D (Nat.sub_le _ _)]
  --> ⊢ (starRingEnd ℂ) (mono n q (g.a * (starRingEnd ℂ) x + g.b * (starRingEnd ℂ) y) (-(starRingEnd ℂ) g.b * (starRingEnd ℂ) x + (starRingEnd ℂ) g.a * (starRingEnd ℂ) y)) = (-1) ^ q * mono n (n - q) (g.a * y + g.b * -x) (-(starRingEnd ℂ) g.b * y + (starRingEnd ℂ) g.a * -x)
  simp only [mono, Nat.sub_sub_self hq, map_mul, map_pow]
  --> ⊢ (starRingEnd ℂ) … ^ q * (starRingEnd ℂ) … ^ (n - q) = (-1) ^ q * ((g.a * y + g.b * -x) ^ (n - q) * … ^ q)
  rw [mul_left_comm, ← mul_pow, mul_comm]; /-> ⊢ … * (starRingEnd ℂ) (g.a * (starRingEnd ℂ) x + g.b * (starRingEnd ℂ) y) ^ q = (g.a * y + g.b * -x) ^ (n - q) * (-1 * …) ^ q -/ congr 2 <;> simp <;> ring
/-- Wigner's small matrix, without the square roots. -/
def dd (n p q : ℕ) (c s : ℝ) : ℝ := cf q (n - q) p c s (-s) c
lemma D_ry (n p q t) : D n p q (ry t) = dd n p q (Real.cos t) (Real.sin t) := by
  simp only [D, dd, cf, ry, G.mk_a, G.mk_b, Complex.conj_ofReal, Complex.ofReal_sum]
  --> ⊢ (∑ x ∈ range (q + 1), if x ≤ p ∧ p ≤ x + (n - q) then ↑(q.choose x) * ↑((n - q).choose (p - x)) * ↑(Real.cos t) ^ x * ↑(Real.sin t) ^ (q - x) * (-↑(Real.sin t)) ^ (p - x) * ↑(Real.cos t) ^ (n - q - (p - x)) else 0) = ∑ i ∈ range (q + 1), ↑(if i ≤ p ∧ p ≤ i + (n - q) then ↑(q.choose i) * ↑((n - q).choose (p - i)) * Real.cos t ^ i * Real.sin t ^ (q - i) * (-Real.sin t) ^ (p - i) * Real.cos t ^ (n - q - (p - i)) else 0)
  congr! 1; split_ifs <;> push_cast <;> rfl

/-- `B` is `A` rotated by `g`. -/
def Rel (g : G) (n : ℕ) (A B : ℕ → ℂ) : Prop := ∀ p ≤ n, B p = ∑ q ∈ range (n + 1), D n p q g * A q
def pure (n : ℕ) (u v : ℂ) (p : ℕ) : ℂ := n.choose p * mono n p u v
lemma form_pure (n u v x y) : form n (pure n u v) x y = (u * x + v * y) ^ n := by
  simp only [add_pow, form, pure, mono]; congr! 1; /-> a✝ : x✝ ∈ range (n + 1)  ⊢ ↑(n.choose x✝) * (u ^ x✝ * v ^ (n - x✝)) * (x ^ x✝ * y ^ (n - x✝)) = (u * x) ^ x✝ * (v * y) ^ (n - x✝) * ↑(n.choose x✝) -/ ring
lemma rel_iff {g n A B} : Rel g n A B ↔ ∀ x y, form n B x y = form n A (g.a * x + g.b * y) (-conj g.b * x + conj g.a * y) := by
  have h x y : form n (fun p => ∑ q ∈ range (n + 1), D n p q g * A q) x y = form n A (g.a * x + g.b * y) (-conj g.b * x + conj g.a * y) := by
    rw [form_sum]; /-> ⊢ ∑ i ∈ range (n + 1), A i * form n (fun p => D n p i g) x y = … -/ exact sum_congr rfl fun r hr => by rw [form_D (mem_range_succ_iff.1 hr)]
  simp only [← h]
  --> ⊢ Rel g n A B ↔ ∀ (x y : ℂ), form n B x y = form n (fun p => ∑ q ∈ range (n + 1), D n p q g * A q) x y
  exact ⟨fun H x y => sum_congr rfl fun p hp => by rw [H p (mem_range_succ_iff.1 hp)], fun H p hp => form_inj H hp⟩
lemma pure_span (n) (A : ℕ → ℂ) : ∃ c : Fin (n + 1) → ℂ, ∀ p ≤ n, A p = ∑ t : Fin (n + 1), pure n t 1 p * c t := by
  have : IsUnit (Matrix.vandermonde fun t : Fin (n + 1) => (t : ℂ)) := by
    rw [Matrix.isUnit_iff_isUnit_det, isUnit_iff_ne_zero, Matrix.det_vandermonde_ne_zero_iff]
    --> ⊢ Function.Injective fun t => ↑↑t
    exact fun a b h => Fin.ext (by simpa using h)
  obtain ⟨c, hc⟩ := Matrix.vecMul_surjective_iff_isUnit.2 this fun p => A p / n.choose p
  --> c : Fin (n + 1) → ℂ
  --> hc : (fun v => Matrix.vecMul v (Matrix.vandermonde fun t => ↑↑t)) c = fun p => A ↑p / ↑(n.choose ↑p)
  refine ⟨c, fun p hp => ?_⟩
  --> p : ℕ;  hp : p ≤ n
  have := congrFun hc ⟨p, by omega⟩
  --> this : (fun v => Matrix.vecMul v (Matrix.vandermonde fun t => ↑↑t)) c ⟨p, ⋯⟩ = A ↑⟨p, ⋯⟩ / ↑(n.choose ↑⟨p, ⋯⟩)
  simp only [Matrix.vecMul, dotProduct, Matrix.vandermonde_apply] at this
  --> this : ∑ i, c i * ↑↑i ^ p = A p / ↑(n.choose p)
  rw [eq_div_iff (by exact_mod_cast (Nat.choose_pos hp).ne')] at this
  --> this : (∑ i, c i * ↑↑i ^ p) * ↑(n.choose p) = A p
  rw [← this, sum_mul]; congr! 1; simp [pure, mono]; /-> x✝ : Fin (n + 1);  a✝ : x✝ ∈ univ  ⊢ c x✝ * ↑↑x✝ ^ p * ↑(n.choose p) = ↑(n.choose p) * ↑↑x✝ ^ p * c x✝ -/ ring
lemma form_congr {n A B} (h : ∀ p ≤ n, A p = B p) : form n A = form n B := by
  ext x y; /-> x y : ℂ  ⊢ form n A x y = form n B x y -/ exact sum_congr rfl fun p hp => by rw [h p (mem_range_succ_iff.1 hp)]
lemma Rel.span {g n A B} (h : Rel g n A B) : ∃ c : Fin (n + 1) → ℂ, (∀ p ≤ n, A p = ∑ t : Fin (n + 1), pure n t 1 p * c t) ∧
    ∀ p ≤ n, B p = ∑ t : Fin (n + 1), pure n (g.a * t - conj g.b) (g.b * t + conj g.a) p * c t := by
  obtain ⟨c, hc⟩ := pure_span n A
  --> c : Fin (n + 1) → ℂ;  hc : ∀ p ≤ n, A p = ∑ t, pure n (↑↑t) 1 p * c t
  refine ⟨c, hc, fun p hp => form_inj (B := fun p => ∑ t : Fin (n + 1), pure n (g.a * t - conj g.b) (g.b * t + conj g.a) p * c t) (fun x y => ?_) hp⟩
  --> p : ℕ;  hp : p ≤ n;  x y : ℂ  ⊢ form n B x y = form n (fun p => …) x y
  rw [rel_iff.1 h, form_congr hc, form_sum, form_sum]
  --> ⊢ ∑ i, c i * form n (pure n (↑↑i) 1) (g.a * x + g.b * y) (-(starRingEnd ℂ) g.b * x + (starRingEnd ℂ) g.a * y) = ∑ i, c i * form n (pure n (g.a * ↑↑i - (starRingEnd ℂ) g.b) (g.b * ↑↑i + (starRingEnd ℂ) g.a)) x y
  simp only [form_pure]; congr! 3; /-> x✝ : Fin (n + 1);  a✝ : x✝ ∈ univ  ⊢ ↑↑x✝ * (g.a * x + g.b * y) + 1 * … = (g.a * ↑↑x✝ - (starRingEnd ℂ) g.b) * x + (g.b * ↑↑x✝ + (starRingEnd ℂ) g.a) * y -/ ring

/-- A Clebsch-Gordan coefficient without the square roots: the `k`-th transvectant of forms of degrees `m` and `n`. -/
def cg (m n k p q : ℕ) : ℝ := (∑ i ∈ range (k + 1),
  if (i ≤ p ∧ p ≤ i + (m - k)) ∧ (k - i ≤ q ∧ q ≤ k - i + (n - k)) then
    (-1) ^ (k - i) * (k.choose i : ℝ) * ((m - k).choose (p - i) : ℝ) * ((n - k).choose (q - (k - i)) : ℝ) else 0) / (m.choose p * n.choose q)
def couple (m n k : ℕ) (A B : ℕ → ℂ) (r : ℕ) : ℂ :=
  ∑ p ∈ range (m + 1), ∑ q ∈ range (n + 1), if p + q = r + k then cg m n k p q * (A p * B q) else 0
lemma couple_pure (a b k : ℕ) (u v u' v' x y) : form (a + b) (couple (a + k) (b + k) k (pure (a + k) u v) (pure (b + k) u' v')) x y =
    (u * v' + -(v * u')) ^ k * ((u * x + v * y) ^ a * (u' * x + v' * y) ^ b) := by
  set Z : ℕ → ℕ → ℂ := fun p q => ∑ r ∈ range (a + b + 1), if p + q = r + k then mono (a + b) r x y else 0 with hZ
  trans ∑ p ∈ range (a + k + 1), ∑ q ∈ range (b + k + 1), cg (a + k) (b + k) k p q * (pure (a + k) u v p * pure (b + k) u' v' q) * Z p q
  --> ⊢ … = ∑ p ∈ range (a + k + 1), ∑ q ∈ range (b + k + 1), ↑(cg (a + k) (b + k) k p q) * (pure (a + k) u v p * pure (b + k) u' v' q) * Z p q
  · simp only [form, couple, sum_mul, hZ, mul_sum]; rw [sum_comm]; congr! 1; rw [sum_comm]; /-> a✝ : x✝ ∈ range (a + k + 1)  ⊢ ∑ y_1 ∈ range (b + k + 1), ∑ x_1 ∈ range (a + b + 1), (if x✝ + y_1 = x_1 + k then ↑(cg (a + k) (b + k) k x✝ y_1) * (pure (a + k) u v x✝ * pure (b + k) u' v' y_1) else 0) * mono (a + b) x_1 x y = ∑ x_1 ∈ range (b + k + 1), ∑ i ∈ range (a + b + 1), ↑(cg (a + k) (b + k) k x✝ x_1) * (pure (a + k) u v x✝ * pure (b + k) u' v' x_1) * if x✝ + x_1 = i + k then mono (a + b) i x y else 0 -/ simp
  --> ⊢ ∑ p ∈ range (a + k + 1), ∑ q ∈ range (b + k + 1), ↑(cg (a + k) (b + k) k p q) * (pure (a + k) u v p * pure (b + k) u' v' q) * Z p q = …
  trans ∑ p ∈ range (a + k + 1), ∑ q ∈ range (b + k + 1), ∑ i ∈ range (k + 1), if i ≤ p ∧ p ≤ i + a then if k - i ≤ q ∧ q ≤ k - i + b then
    (-1) ^ (k - i) * k.choose i * a.choose (p - i) * b.choose (q - (k - i)) * mono (a + k) p u v * mono (b + k) q u' v' * Z p q else 0 else 0
  --> ⊢ … = ∑ p ∈ range (a + k + 1), ∑ q ∈ range (b + k + 1), ∑ i ∈ range (k + 1), if i ≤ p ∧ p ≤ i + a then if k - i ≤ q ∧ q ≤ k - i + b then (-1) ^ (k - i) * ↑(k.choose i) * ↑(a.choose (p - i)) * ↑(b.choose (q - (k - i))) * mono (a + k) p u v * mono (b + k) q u' v' * Z p q else 0 else 0
  · refine sum_congr rfl fun p hp => sum_congr rfl fun q hq => ?_
    --> p : ℕ;  hp : p ∈ range (a + k + 1);  q : ℕ;  hq : q ∈ range (b + k + 1)
    --> ⊢ ↑(cg (a + k) (b + k) k p q) * (pure (a + k) u v p * pure (b + k) u' v' q) * Z p q = ∑ i ∈ range (k + 1), if i ≤ p ∧ p ≤ i + a then if k - i ≤ q ∧ q ≤ k - i + b then (-1) ^ (k - i) * ↑(k.choose i) * ↑(a.choose (p - i)) * ↑(b.choose (q - (k - i))) * mono (a + k) p u v * mono (b + k) q u' v' * Z p q else 0 else 0
    have h1 : ((a + k).choose p : ℂ) ≠ 0 := by exact_mod_cast (Nat.choose_pos (mem_range_succ_iff.1 hp)).ne'
    have h2 : ((b + k).choose q : ℂ) ≠ 0 := by exact_mod_cast (Nat.choose_pos (mem_range_succ_iff.1 hq)).ne'
    simp only [cg, sum_div, Complex.ofReal_sum, sum_mul, ← ite_and, Nat.add_sub_cancel, pure]
    congr! 1; split_ifs
    --> a✝ : x✝ ∈ range (k + 1);  h✝ : (x✝ ≤ p ∧ p ≤ x✝ + a) ∧ k - x✝ ≤ q ∧ q ≤ k - x✝ + b
    --> ⊢ ↑((-1) ^ (k - x✝) * ↑(k.choose x✝) * ↑(a.choose (p - x✝)) * ↑(b.choose (q - (k - x✝))) / (↑((a + k).choose p) * ↑((b + k).choose q))) * (↑((a + k).choose p) * mono (a + k) p u v * (↑((b + k).choose q) * mono (b + k) q u' v')) * Z p q = (-1) ^ (k - x✝) * ↑(k.choose x✝) * ↑(a.choose (p - x✝)) * ↑(b.choose (q - (k - x✝))) * mono (a + k) p u v * mono (b + k) q u' v' * Z p q
    · push_cast; /-> ⊢ … / … * … * Z p q = … -/ field_simp
    --> a✝ : x✝ ∈ range (k + 1);  h✝ : ¬((x✝ ≤ p ∧ p ≤ x✝ + a) ∧ k - x✝ ≤ q ∧ q ≤ k - x✝ + b)
    --> ⊢ ↑(0 / (↑((a + k).choose p) * ↑((b + k).choose q))) * (↑((a + k).choose p) * mono (a + k) p u v * (↑((b + k).choose q) * mono (b + k) q u' v')) * Z p q = 0
    · simp
  --> ⊢ (∑ p ∈ range (a + k + 1), ∑ q ∈ range (b + k + 1), ∑ i ∈ range (k + 1), if i ≤ p ∧ p ≤ i + a then if k - i ≤ q ∧ q ≤ k - i + b then (-1) ^ (k - i) * ↑(k.choose i) * ↑(a.choose (p - i)) * ↑(b.choose (q - (k - i))) * mono (a + k) p u v * mono (b + k) q u' v' * Z p q else 0 else 0) = …
  rw [sum_congr rfl fun _ _ => sum_comm, sum_comm, add_pow, sum_mul]
  --> ⊢ (∑ y ∈ range (k + 1), ∑ x ∈ range (a + k + 1), ∑ x_1 ∈ range (b + k + 1), if y ≤ x ∧ x ≤ y + a then if k - y ≤ x_1 ∧ x_1 ≤ k - y + b then (-1) ^ (k - y) * ↑(k.choose y) * ↑(a.choose (x - y)) * ↑(b.choose (x_1 - (k - y))) * mono (a + k) x u v * mono (b + k) x_1 u' v' * Z x x_1 else 0 else 0) = ∑ i ∈ range (k + 1), (u * v') ^ i * (-(v * u')) ^ (k - i) * ↑(k.choose i) * …
  refine sum_congr rfl fun i hi => ?_
  --> i : ℕ;  hi : i ∈ range (k + 1)
  --> ⊢ (∑ x ∈ range (a + k + 1), ∑ x_1 ∈ range (b + k + 1), if i ≤ x ∧ x ≤ i + a then if k - i ≤ x_1 ∧ x_1 ≤ k - i + b then (-1) ^ (k - i) * ↑(k.choose i) * ↑(a.choose (x - i)) * ↑(b.choose (x_1 - (k - i))) * mono (a + k) x u v * mono (b + k) x_1 u' v' * Z x x_1 else 0 else 0) = …
  rw [mem_range] at hi
  --> hi : i < k + 1
  simp only [sum_ite_irrel, sum_const_zero]
  --> ⊢ (∑ x ∈ range (a + k + 1), if i ≤ x ∧ x ≤ i + a then ∑ x_1 ∈ range (b + k + 1), … else 0) = …
  rw [sum_shift _ (by omega), add_pow, sum_mul, mul_sum]
  --> ⊢ (∑ j ∈ range (a + 1), ∑ x ∈ range (b + k + 1), if k - i ≤ x ∧ x ≤ k - i + b then (-1) ^ (k - i) * ↑(k.choose i) * ↑(a.choose (i + j - i)) * ↑(b.choose (x - (k - i))) * mono (a + k) (i + j) u v * mono (b + k) x u' v' * Z (i + j) x else 0) = ∑ i_1 ∈ range (a + 1), … * ((u * x) ^ i_1 * (v * y) ^ (a - i_1) * ↑(a.choose i_1) * (u' * x + v' * y) ^ b)
  refine sum_congr rfl fun j hj => ?_
  --> j : ℕ;  hj : j ∈ range (a + 1)
  --> ⊢ (∑ x ∈ range (b + k + 1), …) = … * ((u * x) ^ j * (v * y) ^ (a - j) * ↑(a.choose j) * (u' * x + v' * y) ^ b)
  rw [sum_shift _ (by omega), add_pow, mul_sum, mul_sum]
  --> ⊢ ∑ j_1 ∈ range (b + 1), … * ↑(b.choose (k - i + j_1 - (k - i))) * mono (a + k) (i + j) u v * mono (b + k) (k - i + j_1) u' v' * Z (i + j) (k - i + j_1) = ∑ i_1 ∈ range (b + 1), … * (… * ((u' * x) ^ i_1 * (v' * y) ^ (b - i_1) * ↑(b.choose i_1)))
  refine sum_congr rfl fun l hl => ?_
  --> l : ℕ;  hl : l ∈ range (b + 1)
  --> ⊢ … * ↑(b.choose (k - i + l - (k - i))) * mono (a + k) (i + j) u v * mono (b + k) (k - i + l) u' v' * Z (i + j) (k - i + l) = … * (… * ((u' * x) ^ l * (v' * y) ^ (b - l) * ↑(b.choose l)))
  rw [mem_range] at hj hl
  --> hj : j < a + 1;  hl : l < b + 1
  have : Z (i + j) (k - i + l) = mono (a + b) (j + l) x y := by
    simp only [hZ]; rw [sum_eq_single_of_mem (j + l) (by simp; omega), if_pos (by omega)]
    --> ⊢ ∀ b_1 ∈ range (a + b + 1), b_1 ≠ j + l → (if i + j + (k - i + l) = b_1 + k then mono (a + b) b_1 x y else 0) = 0
    exact fun r _ h => if_neg (by omega)
  simp only [this, mono, Nat.add_sub_cancel_left]
  --> ⊢ (-1) ^ (k - i) * ↑(k.choose i) * ↑(a.choose j) * ↑(b.choose l) * (u ^ (i + j) * v ^ (a + k - (i + j))) * (u' ^ (k - i + l) * v' ^ (b + k - (k - i + l))) * (x ^ (j + l) * y ^ (a + b - (j + l))) = …
  rw [show a + k - (i + j) = (a - j) + (k - i) by omega, show b + k - (k - i + l) = (b - l) + i by omega,
    show a + b - (j + l) = (a - j) + (b - l) by omega, neg_pow (v * u')]; /-> ⊢ … * (u ^ (i + j) * v ^ (a - j + (k - i))) * (u' ^ (k - i + l) * v' ^ (b - l + i)) * (x ^ (j + l) * y ^ (a - j + (b - l))) = (u * v') ^ i * ((-1) ^ (k - i) * (v * u') ^ (k - i)) * ↑(k.choose i) * … -/ ring
lemma couple_sum {ι κ} [Fintype ι] [Fintype κ] {m n} (k) {A B : ℕ → ℂ} {A' : ι → ℕ → ℂ} {B' : κ → ℕ → ℂ} {c : ι → ℂ} {d : κ → ℂ}
    (hA : ∀ p ≤ m, A p = ∑ t, A' t p * c t) (hB : ∀ p ≤ n, B p = ∑ t, B' t p * d t) :
    couple m n k A B = fun r => ∑ t : ι × κ, couple m n k (A' t.1) (B' t.2) r * (c t.1 * d t.2) := by
  ext r; simp only [couple, sum_mul]; rw [sum_comm (s := univ)]
  --> r : ℕ
  --> ⊢ (∑ p ∈ range (m + 1), ∑ q ∈ range (n + 1), if p + q = r + k then ↑(cg m n k p q) * (A p * B q) else 0) = ∑ y ∈ range (m + 1), ∑ x, ∑ i ∈ range (n + 1), (if y + i = r + k then ↑(cg m n k y i) * (A' x.1 y * B' x.2 i) else 0) * (c x.1 * d x.2)
  refine sum_congr rfl fun p hp => ?_
  --> p : ℕ;  hp : p ∈ range (m + 1)
  --> ⊢ (∑ q ∈ range (n + 1), …) = ∑ x, ∑ i ∈ range (n + 1), (if p + i = r + k then ↑(cg m n k p i) * (A' x.1 p * B' x.2 i) else 0) * (c x.1 * d x.2)
  rw [sum_comm]; refine sum_congr rfl fun q hq => ?_
  --> q : ℕ;  hq : q ∈ range (n + 1)
  --> ⊢ (if p + q = r + k then ↑(cg m n k p q) * (A p * B q) else 0) = ∑ x, (if p + q = r + k then ↑(cg m n k p q) * (A' x.1 p * B' x.2 q) else 0) * (c x.1 * d x.2)
  split_ifs
  --> h✝ : p + q = r + k
  --> ⊢ ↑(cg m n k p q) * (A p * B q) = ∑ x, ↑(cg m n k p q) * (A' x.1 p * B' x.2 q) * (c x.1 * d x.2)
  · rw [hA p (mem_range_succ_iff.1 hp), hB q (mem_range_succ_iff.1 hq), sum_mul_sum, Fintype.sum_prod_type]
    --> ⊢ ↑(cg m n k p q) * ∑ i, ∑ j, A' i p * c i * (B' j q * d j) = ∑ x, ∑ y, ↑(cg m n k p q) * (A' (x, y).1 p * B' (x, y).2 q) * (c (x, y).1 * d (x, y).2)
    simp only [mul_sum]; congr! 2; /-> x✝¹ : ι;  a✝¹ : x✝¹ ∈ univ;  x✝ : κ;  a✝ : x✝ ∈ univ  ⊢ ↑(cg m n k p q) * (A' x✝¹ p * c x✝¹ * (B' x✝ q * d x✝)) = ↑(cg m n k p q) * (A' x✝¹ p * B' x✝ q) * (c x✝¹ * d x✝) -/ ring
  --> h✝ : ¬p + q = r + k  ⊢ 0 = ∑ x, 0 * (c x.1 * d x.2)
  · simp
lemma Rel.couple {g m n k o A A' B B'} (hA : Rel g m A A') (hB : Rel g n B B') (hm : k ≤ m) (hn : k ≤ n) (ho : o + 2 * k = m + n) :
    Rel g o (couple m n k A B) (couple m n k A' B') := by
  obtain ⟨a, rfl⟩ := Nat.exists_eq_add_of_le' hm
  --> a : ℕ;  hA : Rel g (a + k) A A';  hm : k ≤ a + k;  ho : o + 2 * k = a + k + n
  --> ⊢ Rel g o (QT.couple (a + k) n k A B) (QT.couple (a + k) n k A' B')
  obtain ⟨b, rfl⟩ := Nat.exists_eq_add_of_le' hn
  --> b : ℕ;  hB : Rel g (b + k) B B';  hn : k ≤ b + k;  ho : o + 2 * k = a + k + (b + k)
  --> ⊢ Rel g o (QT.couple (a + k) (b + k) k A B) (QT.couple (a + k) (b + k) k A' B')
  obtain rfl : o = a + b := by omega
  --> ⊢ Rel g (a + b) (QT.couple (a + k) (b + k) k A B) (QT.couple (a + k) (b + k) k A' B')
  obtain ⟨c, c1, c2⟩ := hA.span
  --> c : Fin (a + k + 1) → ℂ;  c1 : ∀ p ≤ a + k, A p = ∑ t, pure (a + k) (↑↑t) 1 p * c t
  --> c2 : ∀ p ≤ a + k, A' p = ∑ t, pure (a + k) (g.a * ↑↑t - (starRingEnd ℂ) g.b) (g.b * ↑↑t + (starRingEnd ℂ) g.a) p * c t
  obtain ⟨d, d1, d2⟩ := hB.span
  --> d : Fin (b + k + 1) → ℂ;  d1 : ∀ p ≤ b + k, B p = ∑ t, pure (b + k) (↑↑t) 1 p * d t
  --> d2 : ∀ p ≤ b + k, B' p = ∑ t, pure (b + k) (g.a * ↑↑t - (starRingEnd ℂ) g.b) (g.b * ↑↑t + (starRingEnd ℂ) g.a) p * d t
  rw [rel_iff, couple_sum k c1 d1, couple_sum k c2 d2]; intro x y
  --> x y : ℂ  ⊢ (long)
  simp only [form_sum, couple_pure]
  refine sum_congr rfl fun t _ => ?_
  --> t : Fin (a + k + 1) × Fin (b + k + 1);  x✝ : t ∈ univ  ⊢ (long)
  congr 2
  --> ⊢ ((g.a * ↑↑t.1 - (starRingEnd ℂ) g.b) * (g.b * ↑↑t.2 + (starRingEnd ℂ) g.a) + -((g.b * ↑↑t.1 + (starRingEnd ℂ) g.a) * (g.a * ↑↑t.2 - (starRingEnd ℂ) g.b))) ^ k = (↑↑t.1 * 1 + -(1 * ↑↑t.2)) ^ k
  · congr 1; /-> ⊢ … + … = ↑↑t.1 * 1 + -(1 * ↑↑t.2) -/ linear_combination ((t.1 : ℂ) - t.2) * g.unit
  --> ⊢ ((g.a * ↑↑t.1 - (starRingEnd ℂ) g.b) * x + (g.b * ↑↑t.1 + (starRingEnd ℂ) g.a) * y) ^ a * ((g.a * ↑↑t.2 - (starRingEnd ℂ) g.b) * x + (g.b * ↑↑t.2 + (starRingEnd ℂ) g.a) * y) ^ b = (↑↑t.1 * (g.a * x + g.b * y) + 1 * (-(starRingEnd ℂ) g.b * x + (starRingEnd ℂ) g.a * y)) ^ a * (↑↑t.2 * (g.a * x + g.b * y) + 1 * (-(starRingEnd ℂ) g.b * x + (starRingEnd ℂ) g.a * y)) ^ b
  · congr 2 <;> ring

end QT
end

/-! # Lifting the problem to SU(2), and integrating by parts there -/
noncomputable section
namespace QT
open Finset ComplexConjugate MeasureTheory

def act (g : G) : Space →ₗᵢ[ℝ] Space where
  toFun v := !₂[(g.a.re ^ 2 - g.a.im ^ 2 - g.b.re ^ 2 + g.b.im ^ 2) * v 0 + 2 * (g.a.re * g.a.im - g.b.re * g.b.im) * v 1 + 2 * (g.a.re * g.b.re + g.a.im * g.b.im) * v 2,
    -2 * (g.a.re * g.a.im + g.b.re * g.b.im) * v 0 + (g.a.re ^ 2 - g.a.im ^ 2 + g.b.re ^ 2 - g.b.im ^ 2) * v 1 + 2 * (g.a.re * g.b.im - g.a.im * g.b.re) * v 2,
    -2 * (g.a.re * g.b.re - g.a.im * g.b.im) * v 0 - 2 * (g.a.re * g.b.im + g.a.im * g.b.re) * v 1 + (g.a.re ^ 2 + g.a.im ^ 2 - g.b.re ^ 2 - g.b.im ^ 2) * v 2]
  map_add' u v := by ext i; /-> i : Fin 3  ⊢ (long) -/ fin_cases i <;> simp <;> ring
  map_smul' c v := by ext i; fin_cases i <;> simp <;> ring
  norm_map' v := by
    have h := g.norms
    --> h : ‖g.a‖ ^ 2 + ‖g.b‖ ^ 2 = 1  ⊢ (long)
    simp only [Complex.sq_norm, Complex.normSq_apply] at h
    --> h : g.a.re * g.a.re + g.a.im * g.a.im + (g.b.re * g.b.re + g.b.im * g.b.im) = 1  ⊢ (long)
    simp only [EuclideanSpace.norm_eq]; congr 1
    simp [Fin.sum_univ_three]
    linear_combination (v 0 ^ 2 + v 1 ^ 2 + v 2 ^ 2) * (g.a.re ^ 2 + g.a.im ^ 2 + g.b.re ^ 2 + g.b.im ^ 2 + 1) * h
def pole : Space := !₂[0, 0, 1]
def dir (g : G) : Space := !₂[2 * (g.a.re * g.b.re + g.a.im * g.b.im), 2 * (g.a.re * g.b.im - g.a.im * g.b.re),
  g.a.re ^ 2 + g.a.im ^ 2 - g.b.re ^ 2 - g.b.im ^ 2]
lemma dir_eq (g) : dir g = act g pole := by ext i; /-> i : Fin 3  ⊢ (dir g).ofLp i = ((act g) pole).ofLp i -/ fin_cases i <;> simp [dir, act, pole]
lemma dir_mul (g h) : dir (g * h) = act g (dir h) := by ext i; /-> i : Fin 3  ⊢ (dir (g * h)).ofLp i = ((act g) (dir h)).ofLp i -/ fin_cases i <;> simp [dir, act] <;> ring
lemma dir_norm (g) : ‖dir g‖ = 1 := by rw [dir_eq, LinearIsometry.norm_map]; /-> ⊢ ‖pole‖ = 1 -/ simp [EuclideanSpace.norm_eq, pole, Fin.sum_univ_three]
@[fun_prop] lemma act_cont {X} [TopologicalSpace X] {g : X → G} {v : X → Space} (hg : Continuous g) (hv : Continuous v) :
    Continuous fun x => act (g x) (v x) := by
  refine (PiLp.continuous_toLp 2 _).comp (continuous_pi fun i => ?_)
  --> i : Fin (Nat.succ 2)  ⊢ (long)
  fin_cases i <;> simp <;> fun_prop
@[fun_prop] lemma dir_cont : Continuous dir := by rw [funext dir_eq]; /-> ⊢ Continuous fun x => (act x) pole -/ exact act_cont continuous_id continuous_const
lemma dir_surj (x : Space) (hx : ‖x‖ = 1) : ∃ g, dir g = x := by
  have h : x 0 ^ 2 + x 1 ^ 2 + x 2 ^ 2 = 1 := by simpa [EuclideanSpace.norm_eq, Fin.sum_univ_three] using hx
  by_cases h2 : x 2 = -1
  --> h2 : x.ofLp 2 = -1
  · have h0 : x 0 = 0 := by nlinarith
    have h1 : x 1 = 0 := by nlinarith
    exact ⟨G.mk 0 1 (by simp), by ext i; /-> i : Fin 3  ⊢ (dir (G.mk 0 1 ⋯)).ofLp i = x.ofLp i -/ fin_cases i <;> simp [dir, *]⟩
  --> h2 : ¬x.ofLp 2 = -1
  have hp : 0 < (1 + x 2) / 2 := by
    have : -1 < x 2 := lt_of_le_of_ne (by nlinarith) (Ne.symm h2)
    linarith
  obtain ⟨a, ha, ha2⟩ : ∃ a : ℝ, 0 < a ∧ x 2 = 2 * a ^ 2 - 1 := ⟨_, Real.sqrt_pos.2 hp, by rw [Real.sq_sqrt hp.le]; /-> ⊢ x.ofLp 2 = 2 * ((1 + x.ofLp 2) / 2) - 1 -/ ring⟩
  rw [ha2] at h
  --> h : x.ofLp 0 ^ 2 + x.ofLp 1 ^ 2 + (2 * a ^ 2 - 1) ^ 2 = 1
  refine ⟨G.mk a ⟨x 0 / (2 * a), x 1 / (2 * a)⟩ ?_, ?_⟩
  --> ⊢ ↑a * (starRingEnd ℂ) ↑a + { re := x.ofLp 0 / (2 * a), im := x.ofLp 1 / (2 * a) } * (starRingEnd ℂ) { re := x.ofLp 0 / (2 * a), im := x.ofLp 1 / (2 * a) } = 1
  · apply Complex.ext <;> simp <;> field_simp <;> linarith
  --> ⊢ dir (G.mk ↑a { re := x.ofLp 0 / (2 * a), im := x.ofLp 1 / (2 * a) } ⋯) = x
  · ext i; fin_cases i <;> simp [dir, ha2] <;> field_simp; /-> ⊢ a ^ 4 * 2 ^ 2 - x.ofLp 0 ^ 2 - x.ofLp 1 ^ 2 = a ^ 2 * 2 ^ 2 * (a ^ 2 * 2 - 1) -/ linarith
lemma dir_dist {g h : G} {s α t} (e : g⁻¹ * h = rz s * ry α * rz t) : ‖dir g - dir h‖ ^ 2 = (2 * Real.sin α) ^ 2 := by
  have h1 (k : G) : ‖pole - dir k‖ ^ 2 = 4 * ‖k.b‖ ^ 2 := by
    have h := k.norms
    --> e : g⁻¹ * h✝ = rz s * ry α * rz t;  h : ‖k.a‖ ^ 2 + ‖k.b‖ ^ 2 = 1
    simp only [Complex.sq_norm, Complex.normSq_apply] at h ⊢
    --> h : k.a.re * k.a.re + k.a.im * k.a.im + (k.b.re * k.b.re + k.b.im * k.b.im) = 1
    --> ⊢ ‖pole - dir k‖ ^ 2 = 4 * (k.b.re * k.b.re + k.b.im * k.b.im)
    simp [EuclideanSpace.norm_sq_eq, Fin.sum_univ_three, pole, dir]
    --> ⊢ (2 * (k.a.re * k.b.re + k.a.im * k.b.im)) ^ 2 + (2 * (k.a.re * k.b.im - k.a.im * k.b.re)) ^ 2 + (1 - (k.a.re ^ 2 + k.a.im ^ 2 - k.b.re ^ 2 - k.b.im ^ 2)) ^ 2 = …
    linear_combination (k.a.re ^ 2 + k.a.im ^ 2 + k.b.re ^ 2 + k.b.im ^ 2 - 1) * h
  have h2 x : ‖ee x‖ = 1 := Complex.norm_exp_ofReal_mul_I x
  rw [← mul_inv_cancel_left g h, dir_mul, dir_eq g, ← map_sub, LinearIsometry.norm_map, h1, e]
  --> ⊢ 4 * ‖(rz s * ry α * rz t).b‖ ^ 2 = (2 * Real.sin α) ^ 2
  simp [rz, ry, h2, -Complex.ofReal_sin]; /-> ⊢ 4 * Real.sin α ^ 2 = (2 * Real.sin α) ^ 2 -/ ring

abbrev S2 := Metric.sphere (0 : Space) 1
abbrev area : Measure S2 := (volume : Measure Space).toSphere
def actS (g : G) (x : S2) : S2 := ⟨act g x, by simp⟩
open Pointwise in
lemma actS_pres (g) : MeasurePreserving (actS g) area area := by
  have hm : Measurable (actS g) := (Continuous.subtype_mk (by fun_prop) _).measurable
  refine ⟨hm, Measure.ext fun s hs => ?_⟩
  --> s : Set ↑S2;  hs : MeasurableSet s  ⊢ (Measure.map (actS g) area) s = area s
  let e := (act g).toLinearIsometryEquiv rfl
  rw [Measure.map_apply hm hs, Measure.toSphere_apply' _ hs, Measure.toSphere_apply' _ (hm hs),
    ← e.measurePreserving.measure_preimage_emb e.toHomeomorph.measurableEmbedding (_ • (_ '' s))]
  --> ⊢ ↑(Module.finrank ℝ Space) * volume (Set.Ioo 0 1 • Subtype.val '' actS g ⁻¹' s) = ↑(Module.finrank ℝ Space) * volume (⇑e ⁻¹' (Set.Ioo 0 1 • Subtype.val '' s))
  congr 2; ext x; constructor
  --> x : Space
  --> ⊢ x ∈ Set.Ioo 0 1 • Subtype.val '' actS g ⁻¹' s → x ∈ ⇑e ⁻¹' (Set.Ioo 0 1 • Subtype.val '' s)
  · rintro ⟨r, hr, _, ⟨y, hy, rfl⟩, rfl⟩
    --> r : ℝ;  hr : r ∈ Set.Ioo 0 1;  y : ↑(Metric.sphere 0 1);  hy : y ∈ actS g ⁻¹' s
    --> ⊢ (fun x1 x2 => x1 • x2) r ↑y ∈ ⇑e ⁻¹' (Set.Ioo 0 1 • Subtype.val '' s)
    exact ⟨r, hr, _, ⟨_, hy, rfl⟩, (e.map_smul _ _).symm⟩
  --> x : Space
  --> ⊢ x ∈ ⇑e ⁻¹' (Set.Ioo 0 1 • Subtype.val '' s) → x ∈ Set.Ioo 0 1 • Subtype.val '' actS g ⁻¹' s
  · rintro ⟨r, hr, _, ⟨y, hy, rfl⟩, h⟩
    --> r : ℝ;  hr : r ∈ Set.Ioo 0 1;  y : ↑S2;  hy : y ∈ s;  h : (fun x1 x2 => x1 • x2) r ↑y = e x
    refine ⟨r, hr, _, ⟨⟨e.symm y, by simp⟩, ?_, rfl⟩, e.injective (by simpa using h)⟩
    --> ⊢ ⟨e.symm ↑y, ⋯⟩ ∈ actS g ⁻¹' s
    rw [Set.mem_preimage]; convert hy; /-> ⊢ actS g ⟨e.symm ↑y, ⋯⟩ = y -/ exact Subtype.ext (e.apply_symm_apply y)
lemma cap (y : S2) {ε : ℝ} (hε : 0 ≤ ε) : area {x | ‖x.1 - y.1‖ ≤ ε} ≤ ENNReal.ofReal (24 * ε ^ 2) := by
  obtain ⟨g, hg⟩ := dir_surj y (by simp)
  --> g : G;  hg : dir g = ↑y
  have hs : MeasurableSet {x : S2 | ‖x.1 - y.1‖ ≤ ε} := (isClosed_le (by fun_prop) (by fun_prop)).measurableSet
  rw [← (actS_pres g).measure_preimage hs.nullMeasurableSet, Measure.toSphere_apply' _ ((actS_pres g).measurable hs)]
  --> ⊢ ↑(Module.finrank ℝ Space) * volume (Set.Ioo 0 1 • Subtype.val '' actS g ⁻¹' {x | ‖↑x - ↑y‖ ≤ ε}) ≤ ENNReal.ofReal (24 * ε ^ 2)
  trans 3 * volume ((WithLp.ofLp : Space → _) ⁻¹' Set.Icc ![-ε, -ε, -1] ![ε, ε, 1])
  --> ⊢ … ≤ 3 * volume (WithLp.ofLp ⁻¹' Set.Icc ![-ε, -ε, -1] ![ε, ε, 1])
  · refine mul_le_mul' (by simp) (measure_mono ?_)
    --> ⊢ Set.Ioo 0 1 • Subtype.val '' actS g ⁻¹' {x | ‖↑x - ↑y‖ ≤ ε} ⊆ WithLp.ofLp ⁻¹' Set.Icc ![-ε, -ε, -1] ![ε, ε, 1]
    rintro _ ⟨r, hr, _, ⟨x, hx, rfl⟩, rfl⟩
    --> r : ℝ;  hr : r ∈ Set.Ioo 0 1;  x : ↑(Metric.sphere 0 1);  hx : x ∈ actS g ⁻¹' {x | ‖↑x - ↑y‖ ≤ ε}
    --> ⊢ (fun x1 x2 => x1 • x2) r ↑x ∈ WithLp.ofLp ⁻¹' Set.Icc ![-ε, -ε, -1] ![ε, ε, 1]
    have hx : ‖act g x - y‖ ≤ ε := hx
    rw [← hg, dir_eq, ← map_sub, LinearIsometry.norm_map] at hx
    --> hx : ‖↑x - pole‖ ≤ ε
    have h0 := (PiLp.norm_apply_le _ 0).trans hx
    --> h0 : ‖(↑x - pole).ofLp 0‖ ≤ ε
    have h1 := (PiLp.norm_apply_le _ 1).trans hx
    --> h1 : ‖(↑x - pole).ofLp 1‖ ≤ ε
    have h2 := PiLp.norm_apply_le x.1 2
    --> h2 : ‖(↑x).ofLp 2‖ ≤ ‖↑x‖
    simp [pole, abs_le] at h0 h1 h2
    --> h0 : -ε ≤ (↑x).ofLp 0 ∧ (↑x).ofLp 0 ≤ ε;  h1 : -ε ≤ (↑x).ofLp 1 ∧ (↑x).ofLp 1 ≤ ε
    --> h2 : -1 ≤ (↑x).ofLp 2 ∧ (↑x).ofLp 2 ≤ 1
    obtain ⟨_, _⟩ := hr
    --> left✝ : 0 < r;  right✝ : r < 1
    constructor <;> intro i <;> fin_cases i <;> simp <;> nlinarith
  --> ⊢ 3 * volume (WithLp.ofLp ⁻¹' Set.Icc ![-ε, -ε, -1] ![ε, ε, 1]) ≤ ENNReal.ofReal (24 * ε ^ 2)
  rw [(PiLp.volume_preserving_ofLp _).measure_preimage measurableSet_Icc.nullMeasurableSet, Real.volume_Icc_pi,
    ← ENNReal.ofReal_prod_of_nonneg (by intro i _; fin_cases i <;> simp [hε]), ← ENNReal.ofReal_ofNat, ← ENNReal.ofReal_mul (by simp)]
  --> ⊢ ENNReal.ofReal (3 * ∏ i, (![ε, ε, 1] i - ![-ε, -ε, -1] i)) ≤ ENNReal.ofReal (24 * ε ^ 2)
  apply ENNReal.ofReal_le_ofReal; simp [Fin.prod_univ_three]; /-> ⊢ 3 * ((ε + ε) * (ε + ε) * (1 + 1)) ≤ 24 * ε ^ 2 -/ linarith
lemma coulomb_one : ∃ C < ⊤, ∀ y : S2, ∫⁻ x, (ENNReal.ofReal ‖x.1 - y.1‖)⁻¹ ∂area ≤ C := by
  refine ⟨∑' k : ℕ, ENNReal.ofReal (24 * (4 / (k + 1)) ^ 2), Summable.tsum_ofReal_lt_top ?_, fun y => ?_⟩
  --> ⊢ Summable fun k => 24 * (4 / (↑k + 1)) ^ 2
  · refine (((summable_nat_add_iff 1).2 (Real.summable_nat_pow_inv.2 one_lt_two)).mul_left 384).congr fun k => ?_
    --> k : ℕ  ⊢ 384 * (↑(k + 1) ^ 2)⁻¹ = 24 * (4 / (↑k + 1)) ^ 2
    push_cast; field_simp; /-> ⊢ 384 = 24 * 4 ^ 2 -/ norm_num
  --> y : ↑S2
  --> ⊢ ∫⁻ (x : ↑S2), (ENNReal.ofReal ‖↑x - ↑y‖)⁻¹ ∂area ≤ ∑' (k : ℕ), ENNReal.ofReal (24 * (4 / (↑k + 1)) ^ 2)
  have hs ε : MeasurableSet {x : S2 | ‖x.1 - y.1‖ ≤ ε} := (isClosed_le (by fun_prop) (by fun_prop)).measurableSet
  refine le_trans ?_ (ENNReal.tsum_le_tsum fun k => cap y (by positivity))
  --> ⊢ ∫⁻ (x : ↑S2), (ENNReal.ofReal ‖↑x - ↑y‖)⁻¹ ∂area ≤ ∑' (a : ℕ), area {x | ‖↑x - ↑y‖ ≤ 4 / (↑a + 1)}
  simp only [← lintegral_indicator_one (hs _)]
  --> ⊢ … ≤ ∑' (a : ℕ), ∫⁻ (a_1 : ↑S2), {x | ‖↑x - ↑y‖ ≤ 4 / (↑a + 1)}.indicator 1 a_1 ∂area
  rw [← lintegral_tsum fun k => (measurable_one.indicator (hs _)).aemeasurable]
  --> ⊢ … ≤ ∫⁻ (a : ↑S2), ∑' (i : ℕ), {x | ‖↑x - ↑y‖ ≤ 4 / (↑i + 1)}.indicator 1 a ∂area
  refine lintegral_mono fun x => ?_
  --> x : ↑S2  ⊢ (ENNReal.ofReal ‖↑x - ↑y‖)⁻¹ ≤ ∑' (i : ℕ), {x | ‖↑x - ↑y‖ ≤ 4 / (↑i + 1)}.indicator 1 x
  rcases (norm_nonneg (x.1 - y.1)).eq_or_lt with h | h
  --> h : 0 = ‖↑x - ↑y‖
  · rw [tsum_congr fun k => Set.indicator_of_mem (by rw [Set.mem_setOf_eq, ← h]; positivity) _]; /-> ⊢ (ENNReal.ofReal ‖↑x - ↑y‖)⁻¹ ≤ ∑' (b : ℕ), 1 x -/ simp
  --> h : 0 < ‖↑x - ↑y‖
  have h2 : ‖x.1 - y.1‖ ≤ 2 := (norm_sub_le _ _).trans (by simp; /-> ⊢ 1 + 1 ≤ 2 -/ norm_num)
  refine le_trans ?_ (ENNReal.sum_le_tsum (range ⌈‖x.1 - y.1‖⁻¹⌉₊))
  --> ⊢ (ENNReal.ofReal ‖↑x - ↑y‖)⁻¹ ≤ ∑ x_1 ∈ range ⌈‖↑x - ↑y‖⁻¹⌉₊, {x | ‖↑x - ↑y‖ ≤ 4 / (↑x_1 + 1)}.indicator 1 x
  rw [sum_congr rfl fun k hk => Set.indicator_of_mem ?_ _]
  --> ⊢ (ENNReal.ofReal ‖↑x - ↑y‖)⁻¹ ≤ ∑ k ∈ range ⌈‖↑x - ↑y‖⁻¹⌉₊, 1 x
  · rw [← ENNReal.ofReal_inv_of_pos h]; /-> ⊢ ENNReal.ofReal ‖↑x - ↑y‖⁻¹ ≤ ∑ k ∈ range ⌈‖↑x - ↑y‖⁻¹⌉₊, 1 x -/ simp [Nat.le_ceil]
  --> k : ℕ;  hk : k ∈ range ⌈‖↑x - ↑y‖⁻¹⌉₊  ⊢ x ∈ {x | ‖↑x - ↑y‖ ≤ 4 / (↑k + 1)}
  · rw [mem_range, Nat.lt_ceil, ← one_div, lt_div_iff₀ h] at hk
    --> hk : ↑k * ‖↑x - ↑y‖ < 1
    rw [Set.mem_setOf_eq, le_div_iff₀ (by positivity)]; /-> ⊢ ‖↑x - ↑y‖ * (↑k + 1) ≤ 4 -/ linarith
abbrev areas (N : ℕ) : Measure (Fin N → S2) := Measure.pi fun _ => area
lemma coulomb {N} {i j : Fin N} (h : j ≠ i) : Integrable (fun n : Fin N → S2 => ‖(n i).1 - (n j).1‖⁻¹) (areas N) ∧
    ∀ᵐ n ∂areas N, 0 < ‖(n i).1 - (n j).1‖ := by
  obtain ⟨C, hC, H⟩ := coulomb_one
  --> C : ENNReal;  hC : C < ⊤;  H : ∀ (y : ↑S2), ∫⁻ (x : ↑S2), (ENNReal.ofReal ‖↑x - ↑y‖)⁻¹ ∂area ≤ C
  have hm : Measurable fun n : Fin N → S2 => (ENNReal.ofReal ‖(n i).1 - (n j).1‖)⁻¹ := by fun_prop
  have : ∫⁻ n, (ENNReal.ofReal ‖(n i).1 - (n j).1‖)⁻¹ ∂areas N < ⊤ := by
    refine (lintegral_le_of_lmarginal_le {i} hm (measurable_const (a := C / area Set.univ)) fun n => ?_).trans_lt ?_
    --> n : Fin N → ↑S2
    --> ⊢ (∫⋯∫⁻_{i}, fun n => … ∂fun x => area) n ≤ (∫⋯∫⁻_{i}, fun x => C / area Set.univ ∂fun x => area) n
    · simp only [lmarginal_singleton, Function.update_self, Function.update_of_ne h, lintegral_const]
      --> ⊢ ∫⁻ (xᵢ : ↑S2), (ENNReal.ofReal ‖↑xᵢ - ↑(n j)‖)⁻¹ ∂area ≤ C / area Set.univ * area Set.univ
      rw [ENNReal.div_mul_cancel (Measure.measure_univ_ne_zero.2 (Measure.toSphere_ne_zero _)) (measure_ne_top _ _)]; /-> ⊢ ∫⁻ (xᵢ : ↑S2), (ENNReal.ofReal ‖↑xᵢ - ↑(n j)‖)⁻¹ ∂area ≤ C -/ exact H _
    --> ⊢ (∫⁻ (x : Fin N → ↑S2), C / area Set.univ ∂Measure.pi fun x => area) < ⊤
    · exact lintegral_const_lt_top (ENNReal.div_lt_top hC.ne (Measure.measure_univ_ne_zero.2 (Measure.toSphere_ne_zero _))).ne
  constructor
  --> ⊢ Integrable (fun n => ‖↑(n i) - ↑(n j)‖⁻¹) (areas N)
  · simpa using integrable_toReal_of_lintegral_ne_top hm.aemeasurable this.ne
  --> ⊢ ∀ᵐ (n : Fin N → ↑S2) ∂areas N, 0 < ‖↑(n i) - ↑(n j)‖
  · filter_upwards [ae_lt_top hm this.ne] with n hn
    --> n : Fin N → ↑S2;  hn : (ENNReal.ofReal ‖↑(n i) - ↑(n j)‖)⁻¹ < ⊤
    rwa [ENNReal.inv_lt_top, ENNReal.ofReal_pos] at hn

variable {N : ℕ}
def haar (N : ℕ) : Measure (Fin N → G) := Measure.haar.inv
instance : (haar N).IsMulRightInvariant := by unfold haar; /-> ⊢ Measure.haar.inv.IsMulRightInvariant -/ infer_instance
instance : IsFiniteMeasure (haar N) := by unfold haar; /-> ⊢ IsFiniteMeasure Measure.haar.inv -/ infer_instance
instance : (haar N).IsOpenPosMeasure := by unfold haar; /-> ⊢ Measure.haar.inv.IsOpenPosMeasure -/ infer_instance
lemma cint {X E} [TopologicalSpace X] [CompactSpace X] [MeasurableSpace X] [OpensMeasurableSpace X] [NormedAddCommGroup E]
    {μ : Measure X} [IsFiniteMeasure μ] {f : X → E} (h : Continuous f) : Integrable f μ :=
  h.integrable_of_hasCompactSupport (.of_compactSpace _)
lemma lift (f : (Fin N → Space) → ℝ) (hf : Continuous f) (h : 0 ≤ ∫ g, f (fun i => dir (g i)) ∂haar N) : 0 ≤ overSphere f := by
  have := integral_integral_swap (μ := haar N) (ν := areas N) (f := fun g n => f fun i => act (g i) (n i))
    (cint (hf.comp (continuous_pi fun i => act_cont (by fun_prop) (by fun_prop))))
  --> this : ∫ (x : Fin N → G), ∫ (y : Fin N → ↑S2), f fun i => (act (x i)) ↑(y i) ∂areas N ∂haar N = ∫ (y : Fin N → ↑S2), ∫ (x : Fin N → G), f fun i => (act (x i)) ↑(y i) ∂haar N ∂areas N
  have h1 (g : Fin N → G) : ∫ n, f (fun i => act (g i) (n i)) ∂areas N = overSphere f := by
    have p := measurePreserving_pi _ _ fun i => actS_pres (g i)
    --> p : MeasurePreserving (fun a i => actS (g i) (a i)) (Measure.pi fun i => area) (Measure.pi fun i => area)
    rw [overSphere]; conv_rhs => rw [← p.map_eq]
    --> ⊢ … = ∫ (n : Fin N → ↑(Metric.sphere 0 1)), f fun i => ↑(n i) ∂Measure.map (fun a i => actS (g i) (a i)) (Measure.pi fun i => area)
    rw [integral_map p.aemeasurable (Continuous.aestronglyMeasurable (by fun_prop))]; /-> ⊢ … = ∫ (x : Fin N → ↑S2), f fun i => ↑((fun i => actS (g i) (x i)) i) ∂Measure.pi fun i => area -/ rfl
  have h2 (n : Fin N → S2) : 0 ≤ ∫ g, f (fun i => act (g i) (n i)) ∂haar N := by
    choose k hk using fun i => dir_surj (n i) (by simp)
    --> k : Fin N → G;  hk : ∀ (i : Fin N), dir (k i) = ↑(n i)
    rw [← integral_mul_right_eq_self _ k] at h
    --> h : 0 ≤ ∫ (x : Fin N → G), f fun i => dir ((x * k) i) ∂haar N
    simpa [dir_mul, hk] using h
  simp only [h1, integral_const] at this
  --> this : (haar N).real Set.univ • overSphere f = …
  exact nonneg_of_mul_nonneg_right ((integral_nonneg h2).trans_eq this.symm) measureReal_univ_pos

def turn (s t : ℝ) : G := rz (-s / 2) * ry t * (rz (-s / 2))⁻¹
lemma turn_a (s t) : (turn s t).a = Real.cos t := by
  simp only [turn, rz_inv]; simp [rz, ry]; rw [mul_right_comm, ← ee_add]; /-> ⊢ ee (-s / 2 + -(-s / 2)) * Complex.cos ↑t = Complex.cos ↑t -/ simp
lemma turn_b (s t) : (turn s t).b = ee s * Real.sin t := by
  simp only [turn, rz_inv]; simp [rz, ry]; rw [mul_right_comm, ← ee_add]; congr 2; /-> ⊢ -(-s / 2) + -(-s / 2) = s -/ ring
def ph (σ : Bool) (s : ℝ) : ℂ := if σ then ee s else -ee (-s)
/-- `F'` is the lowering or raising derivative of `F` with respect to electron `j`. -/
def Der (σ : Bool) (j : Fin N) (F F' : (Fin N → G) → ℂ) : Prop := Continuous F ∧ Continuous F' ∧ ∃ F'' : _ → ℂ, Continuous F'' ∧
  ∀ s g, HasDerivAt (fun t => F (g * Pi.mulSingle j (turn s t))) (ph σ s * F' g + ph (!σ) s * F'' g) 0
@[simp] lemma turn_zero (s) : turn s 0 = 1 := by simp [turn]
lemma Der.mul {σ} {j : Fin N} {F F' H H'} (a : Der σ j F F') (b : Der σ j H H') :
    Der σ j (fun g => F g * H g) fun g => F' g * H g + F g * H' g := by
  obtain ⟨_, _, A, _, a⟩ := a; obtain ⟨_, _, B, _, b⟩ := b
  --> left✝⁵ : Continuous F;  left✝⁴ : Continuous F';  A : (Fin N → G) → ℂ;  left✝³ : Continuous A
  --> a : ∀ (s : ℝ) (g : Fin N → G), HasDerivAt (fun t => F (g * Pi.mulSingle j (turn s t))) (ph σ s * F' g + ph (!σ) s * A g) 0
  --> left✝² : Continuous H;  left✝¹ : Continuous H';  B : (Fin N → G) → ℂ;  left✝ : Continuous B
  --> b : ∀ (s : ℝ) (g : Fin N → G), HasDerivAt (fun t => H (g * Pi.mulSingle j (turn s t))) (ph σ s * H' g + ph (!σ) s * B g) 0
  refine ⟨by fun_prop, by fun_prop, fun g => A g * H g + F g * B g, by fun_prop, fun s g => ?_⟩
  --> s : ℝ;  g : Fin N → G
  --> ⊢ HasDerivAt (fun t => (fun g => F g * H g) (g * Pi.mulSingle j (turn s t))) (ph σ s * (fun g => F' g * H g + F g * H' g) g + ph (!σ) s * (fun g => A g * H g + F g * B g) g) 0
  exact ((a s g).mul (b s g)).congr_deriv (by simp; /-> ⊢ (ph σ s * F' g + ph (!σ) s * A g) * H g + F g * (ph σ s * H' g + ph (!σ) s * B g) = ph σ s * (F' g * H g + F g * H' g) + ph (!σ) s * (A g * H g + F g * B g) -/ ring)
lemma Der.sum {σ} {j : Fin N} {F F' : Fin N → _} (a : ∀ k, Der σ j (F k) (F' k)) :
    Der σ j (fun g => ∑ k, F k g) fun g => ∑ k, F' k g := by
  choose h1 h2 A h3 a using a
  --> h1 : ∀ (k : Fin N), Continuous (F k);  h2 : ∀ (k : Fin N), Continuous (F' k)
  --> A : Fin N → (Fin N → G) → ℂ;  h3 : ∀ (k : Fin N), Continuous (A k)
  --> a : ∀ (k : Fin N) (s : ℝ) (g : Fin N → G), HasDerivAt (fun t => F k (g * Pi.mulSingle j (turn s t))) (ph σ s * F' k g + ph (!σ) s * A k g) 0
  refine ⟨by fun_prop, by fun_prop, fun g => ∑ k, A k g, by fun_prop, fun s g => ?_⟩
  --> s : ℝ;  g : Fin N → G
  --> ⊢ HasDerivAt (fun t => (fun g => ∑ k, F k g) (g * Pi.mulSingle j (turn s t))) (ph σ s * (fun g => ∑ k, F' k g) g + ph (!σ) s * (fun g => ∑ k, A k g) g) 0
  exact (HasDerivAt.fun_sum fun k _ => a k s g).congr_deriv (by simp [mul_sum, sum_add_distrib])
lemma Der.integral {σ} {j : Fin N} {F F'} (a : Der σ j F F') : ∫ g, F' g ∂haar N = 0 := by
  obtain ⟨h1, h2, A, h3, a⟩ := a
  --> h1 : Continuous F;  h2 : Continuous F';  A : (Fin N → G) → ℂ;  h3 : Continuous A
  --> a : ∀ (s : ℝ) (g : Fin N → G), HasDerivAt (fun t => F (g * Pi.mulSingle j (turn s t))) (ph σ s * F' g + ph (!σ) s * A g) 0
  have key s : ph σ s * ∫ g, F' g ∂haar N + ph (!σ) s * ∫ g, A g ∂haar N = 0 := by
    set B := fun g => ph σ s * F' g + ph (!σ) s * A g with hB
    have hc : Continuous B := by fun_prop
    obtain ⟨C, hC⟩ := hc.bounded_above_of_compact_support (.of_compactSpace _)
    --> C : ℝ;  hC : ∀ (x : Fin N → G), ‖B x‖ ≤ C
    have := (hasDerivAt_integral_of_dominated_loc_of_deriv_le (μ := haar N) (x₀ := (0 : ℝ)) (bound := fun _ => C)
      (F := fun t g => F (g * Pi.mulSingle j (turn s t))) (F' := fun t g => B (g * Pi.mulSingle j (turn s t))) Filter.univ_mem
      (.of_forall fun t => Continuous.aestronglyMeasurable (by fun_prop)) (cint (by fun_prop)) (Continuous.aestronglyMeasurable (by fun_prop))
      (.of_forall fun g t _ => hC _) (integrable_const _) (.of_forall fun g t _ => ?_)).2
    --> this : HasDerivAt (fun n => ∫ (a : Fin N → G), F (a * Pi.mulSingle j (turn s n)) ∂haar N) (∫ (a : Fin N → G), B (a * Pi.mulSingle j (turn s 0)) ∂haar N) 0
    · simp only [integral_mul_right_eq_self] at this
      --> this : HasDerivAt (fun n => ∫ (x : Fin N → G), F x ∂haar N) (∫ (x : Fin N → G), B x ∂haar N) 0
      rw [← this.unique (hasDerivAt_const _ _), hB, integral_add (cint (by fun_prop)) (cint (by fun_prop)), integral_const_mul, integral_const_mul]
    --> g : Fin N → G;  t : ℝ;  x✝ : t ∈ Set.univ
    --> ⊢ HasDerivAt (fun x => F (g * Pi.mulSingle j (turn s x))) (B (g * Pi.mulSingle j (turn s t))) t
    · have := a s (g * Pi.mulSingle j (turn s t))
      --> this : HasDerivAt (fun t_1 => F (g * Pi.mulSingle j (turn s t) * Pi.mulSingle j (turn s t_1))) (ph σ s * F' (g * Pi.mulSingle j (turn s t)) + ph (!σ) s * A (g * Pi.mulSingle j (turn s t))) 0
      rw [← sub_self t] at this
      --> this : HasDerivAt … … (t - t)
      convert this.comp_sub_const t t using 3 with u
      --> u : ℝ
      --> ⊢ g * Pi.mulSingle j (turn s u) = g * Pi.mulSingle j (turn s t) * Pi.mulSingle j (turn s (u - t))
      rw [mul_assoc, ← Pi.mulSingle_mul]; /-> ⊢ g * Pi.mulSingle j (turn s u) = g * Pi.mulSingle j (turn s t * turn s (u - t)) -/ simp only [turn, conj_mul, ← ry_add, add_sub_cancel]
  have k1 := key 0
  --> k1 : ph σ 0 * ∫ (g : Fin N → G), F' g ∂haar N + ph (!σ) 0 * ∫ (g : Fin N → G), A g ∂haar N = 0
  have k2 := key (Real.pi / 2)
  --> k2 : ph σ (Real.pi / 2) * ∫ (g : Fin N → G), F' g ∂haar N + ph (!σ) (Real.pi / 2) * ∫ (g : Fin N → G), A g ∂haar N = 0
  have : ee (Real.pi / 2) = Complex.I := by simp [ee]
  simp only [ph, ← ee_conj, this, ee_zero] at k1 k2
  --> k1 : (if σ = true then 1 else -(starRingEnd ℂ) 1) * ∫ (g : Fin N → G), F' g ∂haar N + (if (!σ) = true then 1 else -(starRingEnd ℂ) 1) * ∫ (g : Fin N → G), A g ∂haar N = 0
  --> k2 : (if σ = true then Complex.I else -(starRingEnd ℂ) Complex.I) * ∫ (g : Fin N → G), F' g ∂haar N + (if (!σ) = true then Complex.I else -(starRingEnd ℂ) Complex.I) * ∫ (g : Fin N → G), A g ∂haar N = 0
  apply mul_left_cancel₀ Complex.I_ne_zero
  --> ⊢ Complex.I * ∫ (g : Fin N → G), F' g ∂haar N = Complex.I * 0
  cases σ <;> simp at k1 k2
  --> a : ∀ (s : ℝ) (g : Fin N → G), HasDerivAt … (ph false s * F' g + ph (!false) s * A g) 0
  --> key : ∀ (s : ℝ), ph false s * ∫ (g : Fin N → G), F' g ∂haar N + ph (!false) s * ∫ (g : Fin N → G), A g ∂haar N = 0
  --> k1 : -∫ (g : Fin N → G), F' g ∂haar N + ∫ (g : Fin N → G), A g ∂haar N = 0
  --> k2 : Complex.I * ∫ (g : Fin N → G), F' g ∂haar N + Complex.I * ∫ (g : Fin N → G), A g ∂haar N = 0
  · linear_combination (k2 - Complex.I * k1) / 2
  --> a : ∀ (s : ℝ) (g : Fin N → G), HasDerivAt … (ph true s * F' g + ph (!true) s * A g) 0
  --> key : ∀ (s : ℝ), ph true s * ∫ (g : Fin N → G), F' g ∂haar N + ph (!true) s * ∫ (g : Fin N → G), A g ∂haar N = 0
  --> k1 : ∫ (g : Fin N → G), F' g ∂haar N + -∫ (g : Fin N → G), A g ∂haar N = 0
  --> k2 : Complex.I * ∫ (g : Fin N → G), F' g ∂haar N + Complex.I * ∫ (g : Fin N → G), A g ∂haar N = 0
  · linear_combination (k2 + Complex.I * k1) / 2

@[fun_prop] lemma D_cont (n p q) : Continuous (D n p q) := by
  unfold D cf; refine continuous_finsetSum _ fun i _ => ?_; /-> i : ℕ;  x✝ : i ∈ range (q + 1)  ⊢ Continuous fun g => if i ≤ p ∧ p ≤ i + (n - q) then ↑(q.choose i) * ↑((n - q).choose (p - i)) * g.a ^ i * g.b ^ (q - i) * (-(starRingEnd ℂ) g.b) ^ (p - i) * (starRingEnd ℂ) g.a ^ (n - q - (p - i)) else 0 -/ split_ifs <;> fun_prop
lemma coeff_eval {n p} (hp : p ≤ n) : ∃ c : Fin (n + 1) → ℂ, ∀ A, A p = ∑ t : Fin (n + 1), form n A t 1 * c t := by
  obtain ⟨c, hc⟩ := pure_span n fun q => if q = p then n.choose q else 0
  --> c : Fin (n + 1) → ℂ
  --> hc : ∀ p_1 ≤ n, (if p_1 = p then ↑(n.choose p_1) else 0) = ∑ t, pure n (↑↑t) 1 p_1 * c t
  refine ⟨c, fun A => ?_⟩
  --> A : ℕ → ℂ
  have (q) (hq : q ∈ range (n + 1)) : ∑ t : Fin (n + 1), A q * mono n q t 1 * c t = if q = p then A q else 0 := by
    rw [mem_range_succ_iff] at hq
    --> hq : q ≤ n
    apply mul_left_cancel₀ (show (n.choose q : ℂ) ≠ 0 by exact_mod_cast (Nat.choose_pos hq).ne')
    --> ⊢ ↑(n.choose q) * ∑ t, A q * mono n q (↑↑t) 1 * c t = ↑(n.choose q) * if q = p then A q else 0
    have := hc q hq
    --> this : (if q = p then ↑(n.choose q) else 0) = ∑ t, pure n (↑↑t) 1 q * c t
    simp only [pure, mul_assoc, ← mul_sum] at this ⊢
    --> this : (if q = p then ↑(n.choose q) else 0) = ↑(n.choose q) * ∑ i, mono n q (↑↑i) 1 * c i
    --> ⊢ ↑(n.choose q) * (A q * ∑ i, mono n q (↑↑i) 1 * c i) = ↑(n.choose q) * if q = p then A q else 0
    rw [mul_left_comm, ← this]; /-> ⊢ (A q * if q = p then ↑(n.choose q) else 0) = ↑(n.choose q) * if q = p then A q else 0 -/ simp [mul_comm]
  simp only [form, sum_mul]; rw [sum_comm, sum_congr rfl this]; /-> ⊢ A p = ∑ x ∈ range (n + 1), if x = p then A x else 0 -/ simp [hp]
lemma D_deriv {n p q} (hp : p ≤ n) (hq : q ≤ n) (g s) : HasDerivAt (fun t => D n p q (g * turn s t))
    (ee s * (q * D n p (q - 1) g) + -ee (-s) * ((n - q : ℕ) * D n p (q + 1) g)) 0 := by
  obtain ⟨c, hc⟩ := coeff_eval hp
  --> c : Fin (n + 1) → ℂ;  hc : ∀ (A : ℕ → ℂ), A p = ∑ t, form n A (↑↑t) 1 * c t
  rw [funext fun t => hc fun p => D n p q (g * turn s t), hc fun p => ee s * (q * D n p (q - 1) g) + -ee (-s) * ((n - q : ℕ) * D n p (q + 1) g)]
  --> ⊢ HasDerivAt (fun t => ∑ t_1, form n (fun p => D n p q (g * turn s t)) (↑↑t_1) 1 * c t_1) (∑ t, form n (fun p => ee s * (↑q * D n p (q - 1) g) + …) (↑↑t) 1 * c t) 0
  refine HasDerivAt.fun_sum fun x _ => HasDerivAt.mul_const ?_ _
  --> x : Fin (n + 1);  x✝ : x ∈ univ
  --> ⊢ HasDerivAt (fun t => form n (fun p => D n p q (g * turn s t)) (↑↑x) 1) (form n … (↑↑x) 1) 0
  have hadd A B : form n (fun p => A p + B p) x 1 = form n A x 1 + form n B x 1 := by simp [form, add_mul, sum_add_distrib]
  rw [hadd]; simp only [form_mul, form_D hq, form_D ((Nat.sub_le q 1).trans hq)]
  --> ⊢ HasDerivAt (fun t => mono n q ((g * turn s t).a * ↑↑x + (g * turn s t).b * 1) (-(starRingEnd ℂ) (g * turn s t).b * ↑↑x + (starRingEnd ℂ) (g * turn s t).a * 1)) (ee s * (↑q * mono n (q - 1) (g.a * ↑↑x + g.b * 1) (-(starRingEnd ℂ) g.b * ↑↑x + (starRingEnd ℂ) g.a * 1)) + -ee (-s) * (↑(n - q) * form n (fun p => D n p (q + 1) g) (↑↑x) 1)) 0
  set X := g.a * (x : ℕ) + g.b * 1; set Y := -conj g.b * (x : ℕ) + conj g.a * 1
  --> ⊢ HasDerivAt … (ee s * (↑q * mono n (q - 1) X Y) + …) 0
  have h (X Y : ℂ) : HasDerivAt (fun t => Real.cos t * X + Real.sin t * Y) Y 0 :=
    (((Real.hasDerivAt_cos 0).ofReal_comp.mul_const X).add ((Real.hasDerivAt_sin 0).ofReal_comp.mul_const Y)).congr_deriv (by simp)
  have e : (n - q : ℕ) * form n (fun p => D n p (q + 1) g) x 1 = (n - q : ℕ) * mono n (q + 1) X Y := by
    rcases hq.eq_or_lt with h | h
    --> h : q = n
    · simp [h]
    --> h : q < n
    · rw [form_D h]
  have := ((h X (ee s * Y)).fun_pow q).fun_mul ((h Y (-ee (-s) * X)).fun_pow (n - q))
  refine (this.congr_deriv ?_).congr_of_eventuallyEq (.of_forall fun t => ?_)
  --> ⊢ ↑q * (↑(Real.cos 0) * X + ↑(Real.sin 0) * (ee s * Y)) ^ (q - 1) * (ee s * Y) * (↑(Real.cos 0) * Y + ↑(Real.sin 0) * (-ee (-s) * X)) ^ (n - q) + (↑(Real.cos 0) * X + ↑(Real.sin 0) * (ee s * Y)) ^ q * (↑(n - q) * (↑(Real.cos 0) * Y + ↑(Real.sin 0) * (-ee (-s) * X)) ^ (n - q - 1) * (-ee (-s) * X)) = ee s * (↑q * mono n (q - 1) X Y) + …
  · rw [e]; rcases q with _ | q
    --> hq : 0 ≤ n;  e : ↑(n - 0) * form n (fun p => D n p (0 + 1) g) (↑↑x) 1 = ↑(n - 0) * mono n (0 + 1) X Y
    --> ⊢ ↑0 * … ^ (0 - 1) * (ee s * Y) * … ^ (n - 0) + … ^ 0 * (↑(n - 0) * … ^ (n - 0 - 1) * (-ee (-s) * X)) = ee s * (↑0 * mono n (0 - 1) X Y) + -ee (-s) * (↑(n - 0) * mono n (0 + 1) X Y)
    · simp [mono]; /-> ⊢ ↑n * Y ^ (n - 1) * (ee (-s) * X) = ee (-s) * (↑n * (X * Y ^ (n - 1))) -/ ring
    --> hq : q + 1 ≤ n
    --> e : ↑(n - (q + 1)) * form n (fun p => D n p (q + 1 + 1) g) (↑↑x) 1 = ↑(n - (q + 1)) * mono n (q + 1 + 1) X Y
    --> ⊢ ↑(q + 1) * … ^ (q + 1 - 1) * (ee s * Y) * … ^ (n - (q + 1)) + … ^ (q + 1) * (↑(n - (q + 1)) * … ^ (n - (q + 1) - 1) * (-ee (-s) * X)) = ee s * (↑(q + 1) * mono n (q + 1 - 1) X Y) + -ee (-s) * (↑(n - (q + 1)) * mono n (q + 1 + 1) X Y)
    · simp [mono, show n - q = n - (q + 1) + 1 by omega, show n - (q + 1 + 1) = n - (q + 1) - 1 by omega]; /-> ⊢ (↑q + 1) * X ^ q * (ee s * Y) * Y ^ (n - (q + 1)) + -(X ^ (q + 1) * (↑(n - (q + 1)) * Y ^ (n - (q + 1) - 1) * (ee (-s) * X))) = ee s * ((↑q + 1) * (X ^ q * Y ^ (n - (q + 1) + 1))) + -(ee (-s) * (↑(n - (q + 1)) * (X ^ (q + 1 + 1) * Y ^ (n - (q + 1) - 1)))) -/ ring
  --> t : ℝ
  --> ⊢ … t = (fun i => (↑(Real.cos i) * X + ↑(Real.sin i) * (ee s * Y)) ^ q * (↑(Real.cos i) * Y + ↑(Real.sin i) * (-ee (-s) * X)) ^ (n - q)) t
  · simp only [mono, G.mul_a, G.mul_b, turn_a, turn_b, map_add, map_sub, map_mul, Complex.conj_ofReal, Complex.conj_conj, ee_conj, X, Y]
    congr 2 <;> ring
lemma Der.D {n p q} (hp : p ≤ n) (hq : q ≤ n) (σ) {i j : Fin N} (h : i ≠ j) (k) : Der σ j (fun g => D n p q ((g i)⁻¹ * g k))
    fun g => if k = j then if σ then q * D n p (q - 1) ((g i)⁻¹ * g k) else (n - q : ℕ) * D n p (q + 1) ((g i)⁻¹ * g k) else 0 := by
  refine ⟨by fun_prop, by split_ifs <;> fun_prop,
    fun g => if k = j then if !σ then q * QT.D n p (q - 1) ((g i)⁻¹ * g k) else (n - q : ℕ) * QT.D n p (q + 1) ((g i)⁻¹ * g k) else 0,
    by split_ifs <;> fun_prop, fun s g => ?_⟩
  --> s : ℝ;  g : Fin N → G
  --> ⊢ HasDerivAt (fun t => … (g * Pi.mulSingle j (turn s t))) (ph σ s * (fun g => …) g + ph (!σ) s * (fun g => if k = j then if (!σ) = true then ↑q * QT.D n p (q - 1) ((g i)⁻¹ * g k) else ↑(n - q) * QT.D n p (q + 1) ((g i)⁻¹ * g k) else 0) g) 0
  by_cases e : k = j
  --> e : k = j
  · simp only [e, Pi.mul_apply, Pi.mulSingle_eq_same, Pi.mulSingle_eq_of_ne h, mul_one, ← mul_assoc (g i)⁻¹]
    --> ⊢ HasDerivAt (fun t => QT.D n p q ((g i)⁻¹ * g j * turn s t)) ((ph σ s * if True then if σ = true then ↑q * QT.D n p (q - 1) ((g i)⁻¹ * g j) else ↑(n - q) * QT.D n p (q + 1) ((g i)⁻¹ * g j) else 0) + ph (!σ) s * if True then if (!σ) = true then ↑q * QT.D n p (q - 1) ((g i)⁻¹ * g j) else ↑(n - q) * QT.D n p (q + 1) ((g i)⁻¹ * g j) else 0) 0
    exact (D_deriv hp hq _ s).congr_deriv (by cases σ <;> simp [ph, add_comm])
  --> e : ¬k = j
  · simpa [e, h] using hasDerivAt_const _ _

def nul (g : G) : Fin 3 → ℂ := ![conj g.a * conj g.a - conj g.b * conj g.b, -Complex.I * (conj g.a * conj g.a + conj g.b * conj g.b), -2 * conj g.a * conj g.b]
lemma dir_deriv (g s) : HasDerivAt (fun t => dir (g * turn s t)) (∑ k, (2 * (ee s * nul g k).re) • EuclideanSpace.single k 1) 0 := by
  have e t : dir (g * turn s t) = (Real.cos t * Real.sin t) • (∑ k, (2 * (ee s * nul g k).re) • EuclideanSpace.single k 1) +
      (Real.cos t * Real.cos t - Real.sin t * Real.sin t * ((ee s).re ^ 2 + (ee s).im ^ 2)) • dir g := by
    ext i; /-> i : Fin 3  ⊢ (dir (g * turn s t)).ofLp i = (… + …).ofLp i -/ fin_cases i <;> simp [dir, turn_a, turn_b, nul, Fin.sum_univ_three, -Complex.ofReal_cos, -Complex.ofReal_sin] <;> ring
  have c := Real.hasDerivAt_cos 0; have d := Real.hasDerivAt_sin 0
  --> c : HasDerivAt Real.cos (-Real.sin 0) 0;  d : HasDerivAt Real.sin (Real.cos 0) 0
  rw [funext e]
  --> ⊢ HasDerivAt (fun x => (Real.cos x * Real.sin x) • ∑ k, … + (Real.cos x * Real.cos x - Real.sin x * Real.sin x * ((ee s).re ^ 2 + (ee s).im ^ 2)) • dir g) (∑ k, (2 * (ee s * nul g k).re) • EuclideanSpace.single k 1) 0
  exact (((c.fun_mul d).smul_const _).fun_add (((c.fun_mul c).fun_sub ((d.fun_mul d).mul_const _)).smul_const _)).congr_deriv (by simp)

/-- A wave function on the frames, and its derivatives. -/
structure Wave (N : ℕ) where
  ψ : (Fin N → G) → ℝ
  P : (Fin N → G) → Fin N → ℂ
  der : ∀ σ j, Der σ j (fun g => ψ g) fun g => if σ then P g j else -conj (P g j)
/-- The functions of the frames and the logarithmic derivatives whose mean vanishes in every state. -/
def Null (N : ℕ) : Submodule ℂ ((Fin N → G) → (Fin N → ℂ) → ℂ) where
  carrier := {f | ∀ W : Wave N, Continuous (fun g => W.ψ g ^ 2 * f g fun j => W.P g j / W.ψ g) ∧
    ∫ g, (W.ψ g ^ 2 * f g fun j => W.P g j / W.ψ g) ∂haar N = 0}
  zero_mem' W := by simp [continuous_const]
  add_mem' a b W := by
    --> ⊢ (Continuous fun g => ↑(W.ψ g) ^ 2 * (a✝ + b✝) g fun j => W.P g j / ↑(W.ψ g)) ∧ ∫ (g : Fin N → G), ↑(W.ψ g) ^ 2 * (a✝ + b✝) g fun j => W.P g j / ↑(W.ψ g) ∂haar N = 0
    simp only [Pi.add_apply, mul_add]
    --> ⊢ (Continuous fun g => (↑(W.ψ g) ^ 2 * a✝ g fun j => W.P g j / ↑(W.ψ g)) + ↑(W.ψ g) ^ 2 * b✝ g fun j => W.P g j / ↑(W.ψ g)) ∧ ∫ (g : Fin N → G), (↑(W.ψ g) ^ 2 * a✝ g fun j => W.P g j / ↑(W.ψ g)) + ↑(W.ψ g) ^ 2 * b✝ g fun j => W.P g j / ↑(W.ψ g) ∂haar N = 0
    exact ⟨(a W).1.add (b W).1, by rw [integral_add (cint (a W).1) (cint (b W).1), (a W).2, (b W).2, add_zero]⟩
  smul_mem' c f a W := by
    --> ⊢ (Continuous fun g => ↑(W.ψ g) ^ 2 * (c • f) g fun j => W.P g j / ↑(W.ψ g)) ∧ ∫ (g : Fin N → G), ↑(W.ψ g) ^ 2 * (c • f) g fun j => W.P g j / ↑(W.ψ g) ∂haar N = 0
    simp only [Pi.smul_apply, smul_eq_mul, mul_left_comm _ c]
    --> ⊢ (Continuous fun g => c * (↑(W.ψ g) ^ 2 * f g fun j => W.P g j / ↑(W.ψ g))) ∧ ∫ (g : Fin N → G), c * (↑(W.ψ g) ^ 2 * f g fun j => W.P g j / ↑(W.ψ g)) ∂haar N = 0
    exact ⟨continuous_const.mul (a W).1, by rw [integral_const_mul, (a W).2, mul_zero]⟩
lemma Der.null {σ} {j : Fin N} {F F'} (a : Der σ j F F') : (fun g w => F' g + 2 * (if σ then w j else -conj (w j)) * F g) ∈ Null N := fun W => by
  --> ⊢ (Continuous fun g => ↑(W.ψ g) ^ 2 * (fun g w => F' g + (2 * if σ = true then w j else -(starRingEnd ℂ) (w j)) * F g) g fun j => W.P g j / ↑(W.ψ g)) ∧ ∫ (g : Fin N → G), ↑(W.ψ g) ^ 2 * (fun g w => F' g + (2 * if σ = true then w j else -(starRingEnd ℂ) (w j)) * F g) g fun j => W.P g j / ↑(W.ψ g) ∂haar N = 0
  have := a.mul ((W.der σ j).mul (W.der σ j))
  --> this : Der σ j (fun g => F g * (↑(W.ψ g) * ↑(W.ψ g))) fun g => F' g * (↑(W.ψ g) * ↑(W.ψ g)) + F g * ((if σ = true then W.P g j else -(starRingEnd ℂ) (W.P g j)) * ↑(W.ψ g) + ↑(W.ψ g) * if σ = true then W.P g j else -(starRingEnd ℂ) (W.P g j))
  convert And.intro this.2.1 this.integral using 3 with g
  --> g : Fin N → G
  --> ⊢ (↑(W.ψ g) ^ 2 * …) = F' g * (↑(W.ψ g) * ↑(W.ψ g)) + F g * ((if σ = true then W.P g j else -(starRingEnd ℂ) (W.P g j)) * ↑(W.ψ g) + ↑(W.ψ g) * if σ = true then W.P g j else -(starRingEnd ℂ) (W.P g j))
  all_goals (try ext g); by_cases h : (W.ψ g : ℂ) = 0
  --> h : ↑(W.ψ g) = 0
  all_goals first | (simp [h]; done) | (cases σ <;> simp <;> field_simp <;> ring)

theorem reduce (up) (E : ℝ) (hR : 0 < radius) (v : ℝ → ℝ) (hv : Continuous v) (hle : ∀ r, 0 < r → r ≤ 2 → r * v (r ^ 2) ≤ 1) (f) (hf : f ∈ Null N)
    (H : ∀ g w, radius * (E + (f g w).re) ≤ ∑ i, Complex.normSq (w i) / (2 * radius) + ∑ i, ∑ j ∈ Iio i, v (‖dir (g i) - dir (g j)‖ ^ 2)) :
    EnergyAtLeast N up E := by
  intro ψ hψ _
  --> ψ : (Fin N → Space) → ℝ;  hψ : ContDiff ℝ (↑⊤) ψ
  --> a✝ : ∀ (i j : Fin N), i ≠ j → (↑i < up ↔ ↑j < up) → ∀ (n : Fin N → Space), ψ (n ∘ ⇑(Equiv.swap i j)) = -ψ n
  --> ⊢ (E * overSphere fun n => ψ n ^ 2) ≤ overSphere fun n => kinetic ψ n + potential n * ψ n ^ 2
  have c0 := hψ.continuous
  --> c0 : Continuous ψ
  have c1 := hψ.continuous_fderiv (by simp)
  --> c1 : Continuous (fderiv ℝ ψ)
  have c2 : Continuous (kinetic ψ) := by
    refine continuous_finsetSum _ fun i _ => continuous_finsetSum _ fun k _ => ((c1.clm_apply ((continuous_single i).comp ?_)).pow 2).div_const _
    --> i : Fin N;  x✝¹ : i ∈ univ;  k : Fin 3;  x✝ : k ∈ univ
    --> ⊢ Continuous fun a => EuclideanSpace.single k 1 - (a i).ofLp k • a i
    fun_prop
  let L (n : Fin N → Space) (j : Fin N) : Space →L[ℝ] ℝ := (fderiv ℝ ψ n).comp (ContinuousLinearMap.single ℝ (fun _ => Space) j)
  let P (g : Fin N → G) (j : Fin N) : ℂ := ∑ k, nul (g j) k * L (fun i => dir (g i)) j (EuclideanSpace.single k 1)
  have c3 j : Continuous fun g => P g j := by simp only [P, L, Fin.sum_univ_three, nul]; simp; fun_prop
  let W : Wave N := ⟨fun g => ψ fun i => dir (g i), P, fun σ j => by
    --> σ : Bool;  j : Fin N
    --> ⊢ Der σ j (fun g => ↑(ψ fun i => dir (g i))) fun g => if σ = true then P g j else -(starRingEnd ℂ) (P g j)
    refine ⟨by fun_prop, by split_ifs <;> fun_prop, fun g => if !σ then P g j else -conj (P g j), by split_ifs <;> fun_prop, fun s g => ?_⟩
    --> s : ℝ;  g : Fin N → G
    --> ⊢ HasDerivAt (fun t => (fun g => ↑(ψ fun i => dir (g i))) (g * Pi.mulSingle j (turn s t))) (ph σ s * (fun g => …) g + ph (!σ) s * (fun g => if (!σ) = true then P g j else -(starRingEnd ℂ) (P g j)) g) 0
    have h : HasDerivAt (fun t i => dir ((g * Pi.mulSingle j (turn s t) : Fin N → G) i))
        (Pi.single j (∑ k, (2 * (ee s * nul (g j) k).re) • EuclideanSpace.single k 1)) 0 := by
      refine hasDerivAt_pi.2 fun i => ?_
      --> i : Fin N  ⊢ HasDerivAt (fun x => dir ((g * Pi.mulSingle j (turn s x)) i)) (Pi.single j … i) 0
      by_cases e : i = j
      --> e : i = j
      · simpa only [e, Pi.mul_apply, Pi.mulSingle_eq_same, Pi.single_eq_same] using dir_deriv (g j) s
      --> e : ¬i = j
      · simpa [e] using hasDerivAt_const _ _
    refine (((hψ.differentiable (by simp)) fun i => dir (g i)).hasFDerivAt.comp_hasDerivAt_of_eq 0 h (by simp)).ofReal_comp.congr_deriv ?_
    --> ⊢ ↑((fderiv ℝ ψ fun i => dir (g i)) (Pi.single j (∑ k, (2 * (ee s * nul (g j) k).re) • EuclideanSpace.single k 1))) = … + …
    change ((L _ j _ : ℝ) : ℂ) = _
    --> ⊢ ↑((L (fun i => dir (g i)) j) …) = …
    trans ee s * P g j + conj (ee s * P g j)
    --> ⊢ … = ee s * P g j + (starRingEnd ℂ) (ee s * P g j)
    · rw [Complex.add_conj]; congr 1
      --> ⊢ (L (fun i => dir (g i)) j) … = 2 * (ee s * P g j).re
      simp only [map_sum, map_smul, P, mul_sum, Complex.re_sum, ← mul_assoc, Complex.re_mul_ofReal, smul_eq_mul]
    --> ⊢ ee s * P g j + (starRingEnd ℂ) (ee s * P g j) = …
    · cases σ <;> simp [ph, add_comm]⟩
  have kin g : kinetic ψ (fun i => dir (g i)) = ∑ j, Complex.normSq (P g j) / (2 * radius ^ 2) := by
    refine sum_congr rfl fun j _ => ?_
    --> j : Fin N;  x✝ : j ∈ univ
    --> ⊢ ∑ k, (fderiv ℝ ψ fun i => dir (g i)) (Pi.single j (EuclideanSpace.single k 1 - ((fun i => dir (g i)) j).ofLp k • (fun i => dir (g i)) j)) ^ 2 / (2 * radius ^ 2) = …
    rw [← sum_div]; congr 1
    --> ⊢ ∑ i, (fderiv ℝ ψ fun i => dir (g i)) (Pi.single j (EuclideanSpace.single i 1 - ((fun i => dir (g i)) j).ofLp i • (fun i => dir (g i)) j)) ^ 2 = Complex.normSq (P g j)
    change ∑ k, L (fun i => dir (g i)) j (EuclideanSpace.single k 1 - dir (g j) k • dir (g j)) ^ 2 = _
    --> ⊢ ∑ k, (L (fun i => dir (g i)) j) (EuclideanSpace.single k 1 - (dir (g j)).ofLp k • dir (g j)) ^ 2 = Complex.normSq (P g j)
    simp only [P]; generalize L _ j = l; generalize g j = h
    --> l : Space →L[ℝ] ℝ;  h : G
    --> ⊢ ∑ x, l (EuclideanSpace.single x 1 - (dir h).ofLp x • dir h) ^ 2 = Complex.normSq (∑ k, nul h k * ↑(l (EuclideanSpace.single k 1)))
    have e : l (dir h) = ∑ k, dir h k * l (EuclideanSpace.single k 1) := by
      simp only [← smul_eq_mul, ← map_smul, ← map_sum]; congr 1; ext i; /-> i : Fin 3  ⊢ (dir h).ofLp i = (∑ x, (dir h).ofLp x • EuclideanSpace.single x 1).ofLp i -/ fin_cases i <;> simp [Fin.sum_univ_three]
    have n : dir h 0 ^ 2 + dir h 1 ^ 2 + dir h 2 ^ 2 = 1 := by simpa [EuclideanSpace.norm_eq, Fin.sum_univ_three] using dir_norm h
    simp only [map_sub, map_smul, e, smul_eq_mul, Fin.sum_univ_three]
    generalize l (EuclideanSpace.single 0 1) = x; generalize l (EuclideanSpace.single 1 1) = y; generalize l (EuclideanSpace.single 2 1) = z
    --> x y z : ℝ
    --> ⊢ (x - (dir h).ofLp 0 * ((dir h).ofLp 0 * x + (dir h).ofLp 1 * y + (dir h).ofLp 2 * z)) ^ 2 + (y - (dir h).ofLp 1 * ((dir h).ofLp 0 * x + (dir h).ofLp 1 * y + (dir h).ofLp 2 * z)) ^ 2 + (z - (dir h).ofLp 2 * ((dir h).ofLp 0 * x + (dir h).ofLp 1 * y + (dir h).ofLp 2 * z)) ^ 2 = Complex.normSq (nul h 0 * ↑x + nul h 1 * ↑y + nul h 2 * ↑z)
    trans (dir h 0 ^ 2 + dir h 1 ^ 2 + dir h 2 ^ 2) * (x ^ 2 + y ^ 2 + z ^ 2) - (dir h 0 * x + dir h 1 * y + dir h 2 * z) ^ 2
    --> ⊢ … = ((dir h).ofLp 0 ^ 2 + (dir h).ofLp 1 ^ 2 + (dir h).ofLp 2 ^ 2) * (x ^ 2 + y ^ 2 + z ^ 2) - ((dir h).ofLp 0 * x + (dir h).ofLp 1 * y + (dir h).ofLp 2 * z) ^ 2
    · linear_combination ((dir h 0 * x + dir h 1 * y + dir h 2 * z) ^ 2 - (x ^ 2 + y ^ 2 + z ^ 2)) * n
    --> ⊢ ((dir h).ofLp 0 ^ 2 + (dir h).ofLp 1 ^ 2 + (dir h).ofLp 2 ^ 2) * (x ^ 2 + y ^ 2 + z ^ 2) - … ^ 2 = …
    · rw [Complex.normSq_apply]; simp [nul, dir]; ring
  let u (n : Fin N → Space) := kinetic ψ n + (∑ i, ∑ j ∈ Iio i, v (‖n i - n j‖ ^ 2)) / radius * ψ n ^ 2
  have c4 : Continuous u := by fun_prop
  have : 0 ≤ overSphere fun n => u n - E * ψ n ^ 2 := by
    refine lift _ (by fun_prop) (le_trans (le_of_eq ?_) (integral_mono (cint (hf W).1).re (cint (by fun_prop)) fun g => ?_))
    --> ⊢ 0 = ∫ (x : Fin N → G), RCLike.re (↑(W.ψ x) ^ 2 * f x fun j => W.P x j / ↑(W.ψ x)) ∂haar N
    · rw [integral_re (cint (hf W).1), (hf W).2]; /-> ⊢ 0 = RCLike.re 0 -/ simp
    --> g : Fin N → G
    --> ⊢ RCLike.re (↑(W.ψ g) ^ 2 * f g fun j => W.P g j / ↑(W.ψ g)) ≤ (u fun i => dir (g i)) - E * (ψ fun i => dir (g i)) ^ 2
    have h := H g fun j => P g j / W.ψ g
    --> h : radius * (E + (f g fun j => P g j / ↑(W.ψ g)).re) ≤ ∑ i, Complex.normSq (P g i / ↑(W.ψ g)) / (2 * radius) + ∑ i, ∑ j < i, v (‖dir (g i) - dir (g j)‖ ^ 2)
    simp only [u, kin, RCLike.re_to_complex, ← Complex.ofReal_pow, Complex.re_ofReal_mul]
    --> ⊢ W.ψ g ^ 2 * (f g fun j => W.P g j / ↑(W.ψ g)).re ≤ ∑ j, Complex.normSq (P g j) / (2 * radius ^ 2) + (∑ x, ∑ x_1 < x, v (‖dir (g x) - dir (g x_1)‖ ^ 2)) / radius * (ψ fun i => dir (g i)) ^ 2 - E * (ψ fun i => dir (g i)) ^ 2
    change W.ψ g ^ 2 * (f g fun j => P g j / W.ψ g).re ≤ _ + _ * W.ψ g ^ 2 - E * W.ψ g ^ 2
    --> ⊢ W.ψ g ^ 2 * (f g fun j => P g j / ↑(W.ψ g)).re ≤ … + … * W.ψ g ^ 2 - E * W.ψ g ^ 2
    generalize W.ψ g = y at h ⊢
    --> y : ℝ
    --> h : radius * (E + (f g fun j => P g j / ↑y).re) ≤ ∑ i, Complex.normSq (P g i / ↑y) / (2 * radius) + …
    --> ⊢ y ^ 2 * (f g fun j => P g j / ↑y).re ≤ … + … * y ^ 2 - E * y ^ 2
    by_cases hy : y = 0
    --> hy : y = 0
    · simp [hy]; /-> ⊢ 0 ≤ ∑ j, Complex.normSq (P g j) / (2 * radius ^ 2) -/ exact sum_nonneg fun j _ => div_nonneg (Complex.normSq_nonneg _) (by positivity)
    --> hy : ¬y = 0
    simp only [Complex.normSq_div, Complex.normSq_ofReal, ← sum_div] at h ⊢
    --> h : … ≤ (∑ i, Complex.normSq (P g i)) / (y * y) / (2 * radius) + …
    --> ⊢ … ≤ (∑ i, Complex.normSq (P g i)) / (2 * radius ^ 2) + … - E * y ^ 2
    have := mul_le_mul_of_nonneg_left h (show 0 ≤ y ^ 2 / radius by positivity)
    --> this : y ^ 2 / radius * (radius * (E + (f g fun j => P g j / ↑y).re)) ≤ y ^ 2 / radius * ((∑ i, Complex.normSq (P g i)) / (y * y) / (2 * radius) + ∑ i, ∑ j < i, v (‖dir (g i) - dir (g j)‖ ^ 2))
    rw [le_sub_iff_add_le]; refine (le_of_eq ?_).trans (this.trans_eq ?_)
    --> ⊢ … + E * y ^ 2 = y ^ 2 / radius * (radius * (E + (f g fun j => P g j / ↑y).re))
    · field_simp; /-> ⊢ (f g fun j => P g j / ↑y).re + E = E + (f g fun j => P g j / ↑y).re -/ ring
    --> ⊢ y ^ 2 / radius * ((∑ i, Complex.normSq (P g i)) / (y * y) / (2 * radius) + ∑ i, ∑ j < i, v (‖dir (g i) - dir (g j)‖ ^ 2)) = …
    · field_simp
  rw [overSphere, integral_sub (cint (by fun_prop)) (cint (by fun_prop)), integral_const_mul, sub_nonneg] at this
  --> this : (E * ∫ (a : Fin N → ↑(Metric.sphere 0 1)), (ψ fun i => ↑(a i)) ^ 2 ∂Measure.pi fun x => volume.toSphere) ≤ ∫ (a : Fin N → ↑(Metric.sphere 0 1)), u fun i => ↑(a i) ∂Measure.pi fun x => volume.toSphere
  refine this.trans (integral_mono_ae (cint (by fun_prop)) ((cint (by fun_prop)).add ?_) ?_)
  --> ⊢ Integrable (fun n => (potential fun i => ↑(n i)) * (ψ fun i => ↑(n i)) ^ 2) (Measure.pi fun x => volume.toSphere)
  · have hc : Continuous fun n : Fin N → S2 => (ψ fun i => n i) ^ 2 := by fun_prop
    obtain ⟨C, hC⟩ := hc.bounded_above_of_compact_support (.of_compactSpace _)
    --> C : ℝ;  hC : ∀ (x : Fin N → ↑S2), ‖(ψ fun i => ↑(x i)) ^ 2‖ ≤ C
    refine Integrable.mul_bdd (integrable_finsetSum _ fun i _ => integrable_finsetSum _ fun j hj => ?_) hc.aestronglyMeasurable (.of_forall hC)
    --> i : Fin N;  x✝ : i ∈ univ;  j : Fin N;  hj : j ∈ Iio i
    --> ⊢ Integrable (fun n => 1 / (radius * ‖(fun i => ↑(n i)) i - (fun i => ↑(n i)) j‖)) …
    simpa using (coulomb (mem_Iio.1 hj).ne).1.mul_const radius⁻¹
  --> ⊢ (fun a => u fun i => ↑(a i)) ≤ᵐ[Measure.pi fun x => volume.toSphere] fun n => (fun n => kinetic ψ n + potential n * ψ n ^ 2) fun i => ↑(n i)
  have : ∀ᵐ n ∂areas N, ∀ i j, j ≠ i → 0 < ‖(n i).1 - (n j).1‖ := by simp only [ae_all_iff]; /-> ⊢ ∀ (i i_1 : Fin N), i_1 ≠ i → ∀ᵐ (a : Fin N → ↑S2) ∂areas N, 0 < ‖↑(a i) - ↑(a i_1)‖ -/ exact fun i j h => (coulomb h).2
  filter_upwards [this] with n hn
  --> n : Fin N → ↑(Metric.sphere 0 1);  hn : ∀ (i j : Fin N), j ≠ i → 0 < ‖↑(n i) - ↑(n j)‖
  --> ⊢ (u fun i => ↑(n i)) ≤ (kinetic ψ fun i => ↑(n i)) + (potential fun i => ↑(n i)) * (ψ fun i => ↑(n i)) ^ 2
  simp only [u, potential, sum_div]
  --> ⊢ (kinetic ψ fun i => ↑(n i)) + (∑ x, ∑ x_1 < x, v (‖↑(n x) - ↑(n x_1)‖ ^ 2) / radius) * (ψ fun i => ↑(n i)) ^ 2 ≤ (kinetic ψ fun i => ↑(n i)) + (∑ x, ∑ x_1 < x, 1 / (radius * ‖↑(n x) - ↑(n x_1)‖)) * (ψ fun i => ↑(n i)) ^ 2
  gcongr _ + (∑ i, ∑ j ∈ _, ?_) * _ with i _ j hj
  --> i : Fin N;  a✝ : i ∈ univ;  j : Fin N;  hj : j ∈ Iio i
  --> ⊢ v (‖↑(n i) - ↑(n j)‖ ^ 2) / radius ≤ 1 / (radius * ‖↑(n i) - ↑(n j)‖)
  have h0 := hn i j (mem_Iio.1 hj).ne
  --> h0 : 0 < ‖↑(n i) - ↑(n j)‖
  have := hle _ h0 ((norm_sub_le _ _).trans (by simp; norm_num))
  --> this : ‖↑(n i) - ↑(n j)‖ * v (‖↑(n i) - ↑(n j)‖ ^ 2) ≤ 1
  rw [div_le_div_iff₀ hR (by positivity)]; /-> ⊢ v (‖↑(n i) - ↑(n j)‖ ^ 2) * (radius * ‖↑(n i) - ↑(n j)‖) ≤ 1 * radius -/ nlinarith

end QT
end

/-! # Trigonometric polynomials, and finitely many tests that make one nonnegative -/
noncomputable section
namespace QT
open Finset ComplexConjugate

def Hom (n : ℕ) : Submodule ℂ (ℝ → ℂ) := Submodule.span ℂ {f | ∃ k ≤ n, f = fun α => ee ((2 * (k : ℝ) - n) * α)}
lemma Hom.gen {n k : ℕ} (h : k ≤ n) : (fun α => ee ((2 * (k : ℝ) - n) * α)) ∈ Hom n := Submodule.subset_span ⟨k, h, rfl⟩
/-- `f` is a form of degree `n` in the cosine and the sine. -/
def Tr (n : ℕ) (f : ℝ → ℝ) : Prop := (fun α => (f α : ℂ)) ∈ Hom n
lemma Tr.mul {m n o f h} (a : Tr m f) (b : Tr n h) (e : m + n = o) : Tr o fun α => f α * h α := by
  have := Submodule.mul_mem_mul a b
  --> this : ((fun α => ↑(f α)) * fun α => ↑(h α)) ∈ Hom m * Hom n
  rw [Hom, Hom, Submodule.span_mul_span] at this
  --> this : … ∈ Submodule.span ℂ ({f | ∃ k ≤ m, f = fun α => ee ((2 * ↑k - ↑m) * α)} * {f | ∃ k ≤ n, f = fun α => ee ((2 * ↑k - ↑n) * α)})
  unfold Tr; push_cast
  --> ⊢ (fun α => ↑(f α) * ↑(h α)) ∈ Hom o
  refine Submodule.span_mono ?_ this
  --> ⊢ {f | ∃ k ≤ m, f = fun α => ee ((2 * ↑k - ↑m) * α)} * {f | ∃ k ≤ n, f = fun α => ee ((2 * ↑k - ↑n) * α)} ⊆ {f | ∃ k ≤ o, f = fun α => ee ((2 * ↑k - ↑o) * α)}
  rintro _ ⟨_, ⟨k, hk, rfl⟩, _, ⟨l, hl, rfl⟩, rfl⟩
  --> k : ℕ;  hk : k ≤ m;  l : ℕ;  hl : l ≤ n
  --> ⊢ ((fun x1 x2 => x1 * x2) (fun α => ee ((2 * ↑k - ↑m) * α)) fun α => ee ((2 * ↑l - ↑n) * α)) ∈ …
  refine ⟨k + l, by omega, ?_⟩
  --> ⊢ … = fun α => ee ((2 * ↑(k + l) - ↑o) * α)
  ext α; simp only [Pi.mul_apply, ← ee_add, ← e]; congr 1; push_cast; /-> α : ℝ  ⊢ (2 * ↑k - ↑m) * α + (2 * ↑l - ↑n) * α = (2 * (↑k + ↑l) - (↑m + ↑n)) * α -/ ring
lemma Tr.zero {n} : Tr n fun _ => 0 := (Hom n).zero_mem
lemma Tr.add {n f h} (a : Tr n f) (b : Tr n h) : Tr n fun α => f α + h α := by unfold Tr; push_cast; /-> ⊢ (fun α => ↑(f α) + ↑(h α)) ∈ Hom n -/ exact (Hom n).add_mem a b
lemma Tr.sub {n f h} (a : Tr n f) (b : Tr n h) : Tr n fun α => f α - h α := by unfold Tr; push_cast; /-> ⊢ (fun α => ↑(f α) - ↑(h α)) ∈ Hom n -/ exact (Hom n).sub_mem a b
lemma Tr.smul {n f} (a : Tr n f) (c : ℝ) : Tr n fun α => c * f α := by unfold Tr; push_cast; /-> ⊢ (fun α => ↑c * ↑(f α)) ∈ Hom n -/ exact (Hom n).smul_mem (c : ℂ) a
lemma Tr.muls {n f} (a : Tr n f) (c : ℝ) : Tr n fun α => f α * c := by simpa only [mul_comm c] using a.smul c
lemma Tr.ite {n f} {p : Prop} [Decidable p] (a : p → Tr n f) : Tr n fun α => if p then f α else 0 := by
  split_ifs with h; /-> h : p  ⊢ Tr n fun α => f α -/ exacts [a h, .zero]
lemma Tr.sum {n m} {f : ℕ → ℝ → ℝ} (a : ∀ k < m, Tr n (f k)) : Tr n fun α => ∑ k ∈ range m, f k α := by
  induction m with
  --> a : ∀ k < 0, Tr n (f k)  ⊢ Tr n fun α => ∑ k ∈ range 0, f k α
  | zero => exact .zero
  --> ih : (∀ k < m, Tr n (f k)) → Tr n fun α => ∑ k ∈ range m, f k α;  a : ∀ k < m + 1, Tr n (f k)
  --> ⊢ Tr n fun α => ∑ k ∈ range (m + 1), f k α
  | succ m ih => simp only [sum_range_succ]; /-> ⊢ Tr n fun α => ∑ k ∈ range m, f k α + f m α -/ exact (ih fun k h => a k (by omega)).add (a m (by omega))
lemma Tr.cos (m : ℕ) : Tr m fun α => Real.cos (m * α) := by
  unfold Tr
  --> ⊢ (fun α => ↑((fun α => Real.cos (↑m * α)) α)) ∈ Hom m
  convert (Hom m).smul_mem (1 / 2 : ℂ) ((Hom m).add_mem (Hom.gen le_rfl) (Hom.gen m.zero_le)) using 1
  --> ⊢ … = (1 / 2) • ((fun α => ee ((2 * ↑m - ↑m) * α)) + fun α => ee ((2 * ↑0 - ↑m) * α))
  ext α; simp [ee, Complex.cos]; /-> α : ℝ  ⊢ (Complex.exp (↑m * ↑α * Complex.I) + Complex.exp (-(↑m * ↑α * Complex.I))) / 2 = 2⁻¹ * (Complex.exp ((2 * ↑m - ↑m) * ↑α * Complex.I) + Complex.exp (-(↑m * ↑α * Complex.I))) -/ ring_nf
lemma Tr.sin (m : ℕ) : Tr m fun α => Real.sin (m * α) := by
  unfold Tr
  --> ⊢ (fun α => ↑((fun α => Real.sin (↑m * α)) α)) ∈ Hom m
  convert (Hom m).smul_mem (-Complex.I / 2) ((Hom m).sub_mem (Hom.gen le_rfl) (Hom.gen m.zero_le)) using 1
  --> ⊢ … = (-Complex.I / 2) • ((fun α => ee ((2 * ↑m - ↑m) * α)) - fun α => ee ((2 * ↑0 - ↑m) * α))
  ext α; simp [ee, Complex.sin]; /-> α : ℝ  ⊢ (Complex.exp (-(↑m * ↑α * Complex.I)) - Complex.exp (↑m * ↑α * Complex.I)) * Complex.I / 2 = -Complex.I / 2 * (Complex.exp ((2 * ↑m - ↑m) * ↑α * Complex.I) - Complex.exp (-(↑m * ↑α * Complex.I))) -/ ring_nf
lemma Tr.pow {n f} (a : Tr n f) (k : ℕ) : Tr (n * k) fun α => f α ^ k := by
  induction k with
  --> ⊢ Tr (n * 0) fun α => f α ^ 0
  | zero => simpa using Tr.cos 0
  --> ih : Tr (n * k) fun α => f α ^ k  ⊢ Tr (n * (k + 1)) fun α => f α ^ (k + 1)
  | succ k ih => exact ih.mul a rfl
lemma Tr.const {n} (c : ℝ) : Tr (2 * n) fun _ => c := by simpa using ((((Tr.cos 1).pow 2).add ((Tr.sin 1).pow 2)).pow n).smul c
lemma Tr.mono {m n f} (a : Tr m f) (h : m ≤ n ∧ m % 2 = n % 2) : Tr n f := by
  simpa using a.mul (Tr.const (n := (n - m) / 2) 1) (o := n) (by omega)
lemma Tr.dd {m c s} (a : Tr m c) (b : Tr m s) {n q} (p) (h : q ≤ n) : Tr (m * n) fun α => dd n p q (c α) (s α) := by
  have b' : Tr m fun α => -s α := by simpa using b.smul (-1)
  refine Tr.sum fun i hi => Tr.ite fun h => ((((a.pow i).smul _).mul (b.pow _) rfl).mul (b'.pow _) rfl).mul (a.pow _) ?_
  --> i : ℕ;  hi : i < q + 1;  h : i ≤ p ∧ p ≤ i + (n - q)
  --> ⊢ m * i + m * (q - i) + m * (p - i) + m * (n - q - (p - i)) = m * n
  simp only [← mul_add]; congr 1; /-> ⊢ i + (q - i) + (p - i) + (n - q - (p - i)) = n -/ omega

lemma roots (n : ℕ) (m : ℤ) (h : |m| < n) : ∑ g ∈ range n, ee (2 * m * (Real.pi * g / n)) = if m = 0 then (n : ℂ) else 0 := by
  split_ifs with e
  --> e : m = 0  ⊢ ∑ g ∈ range n, ee (2 * ↑m * (Real.pi * ↑g / ↑n)) = ↑n
  · simp [e]
  --> e : ¬m = 0  ⊢ ∑ g ∈ range n, ee (2 * ↑m * (Real.pi * ↑g / ↑n)) = 0
  have hn : n ≠ 0 := by have := abs_nonneg m; /-> this : 0 ≤ |m| -/ omega
  have p := Complex.isPrimitiveRoot_exp n hn
  --> p : IsPrimitiveRoot (Complex.exp (2 * ↑Real.pi * Complex.I / ↑n)) n
  have (g : ℕ) : ee (2 * m * (Real.pi * g / n)) = (Complex.exp (2 * Real.pi * Complex.I / n) ^ m) ^ g := by
    rw [← Complex.exp_int_mul, ← Complex.exp_nat_mul, ee]; congr 1; push_cast; /-> ⊢ 2 * ↑m * (↑Real.pi * ↑g / ↑n) * Complex.I = ↑g * (↑m * (2 * ↑Real.pi * Complex.I / ↑n)) -/ ring
  simp only [this]
  --> ⊢ ∑ x ∈ range n, (Complex.exp (2 * ↑Real.pi * Complex.I / ↑n) ^ m) ^ x = 0
  rw [geom_sum_eq, ← zpow_natCast, ← zpow_mul, (p.zpow_eq_one_iff_dvd _).2 (dvd_mul_left _ _)]; /-> ⊢ (1 - 1) / (Complex.exp (2 * ↑Real.pi * Complex.I / ↑n) ^ m - 1) = 0 -/ simp
  --> ⊢ Complex.exp (2 * ↑Real.pi * Complex.I / ↑n) ^ m ≠ 1
  exact fun k => e (Int.eq_zero_of_abs_lt_dvd ((p.zpow_eq_one_iff_dvd _).1 k) h)
lemma Tr.nonneg {n M : ℕ} {f} (hf : Tr (2 * n) f) (hn : 0 < n) (y d : ℕ → ℝ)
    (hd : ∀ k, d k = ∑ a ∈ range M, if n ≤ a + k ∧ a + k - n < M then y a * y (a + k - n) else 0) (h0 : ∀ k < 2 * n + 1, 0 < d k)
    (H : ∀ g < M + n, 0 ≤ ∑ v ∈ range (2 * n + 1), (∑ k ∈ range (2 * n + 1),
      Real.cos (2 * ((k : ℝ) - n) * (Real.pi * g / (M + n : ℕ)) - 2 * ((k : ℝ) - n) * (Real.pi * v / (2 * n + 1 : ℕ))) / d k) * f (Real.pi * v / (2 * n + 1 : ℕ)))
    (α : ℝ) : 0 ≤ f α := by
  set A := 2 * n + 1 with hA; set P := M + n with hP
  let κ (g : ℕ) := Complex.normSq (∑ a ∈ range M, y a * ee (2 * a * (α - Real.pi * g / P)))
  have key (F) (hF : F ∈ Hom (2 * n)) : ∑ g ∈ range P, κ g * ∑ v ∈ range A, (∑ k ∈ range A,
      ee (2 * ((k : ℝ) - n) * (Real.pi * g / P) - 2 * ((k : ℝ) - n) * (Real.pi * v / A)) / d k) * F (Real.pi * v / A) = (A * P : ℝ) * F α := by
    induction hF using Submodule.span_induction with
    --> ⊢ ∑ g ∈ range P, ↑(κ g) * ∑ v ∈ range A, … * 0 (Real.pi * ↑v / ↑A) = ↑(↑A * ↑P) * 0 α
    | zero => simp
    --> a b : ℝ → ℂ;  hx✝ : a ∈ Submodule.span ℂ {f | ∃ k ≤ 2 * n, f = fun α => ee ((2 * ↑k - ↑(2 * n)) * α)}
    --> hy✝ : b ∈ Submodule.span ℂ {f | ∃ k ≤ 2 * n, f = fun α => ee ((2 * ↑k - ↑(2 * n)) * α)}
    --> ha : ∑ g ∈ range P, ↑(κ g) * ∑ v ∈ range A, (∑ k ∈ range A, ee (2 * (↑k - ↑n) * (Real.pi * ↑g / ↑P) - 2 * (↑k - ↑n) * (Real.pi * ↑v / ↑A)) / ↑(d k)) * a (Real.pi * ↑v / ↑A) = ↑(↑A * ↑P) * a α
    --> hb : ∑ g ∈ range P, ↑(κ g) * ∑ v ∈ range A, (∑ k ∈ range A, ee (2 * (↑k - ↑n) * (Real.pi * ↑g / ↑P) - 2 * (↑k - ↑n) * (Real.pi * ↑v / ↑A)) / ↑(d k)) * b (Real.pi * ↑v / ↑A) = ↑(↑A * ↑P) * b α
    --> ⊢ ∑ g ∈ range P, ↑(κ g) * ∑ v ∈ range A, … * (a + b) (Real.pi * ↑v / ↑A) = ↑(↑A * ↑P) * (a + b) α
    | add a b _ _ ha hb => simp only [Pi.add_apply, mul_add, sum_add_distrib, ha, hb]
    --> c : ℂ;  a : ℝ → ℂ
    --> hx✝ : a ∈ Submodule.span ℂ {f | ∃ k ≤ 2 * n, f = fun α => ee ((2 * ↑k - ↑(2 * n)) * α)}
    --> ha : ∑ g ∈ range P, ↑(κ g) * ∑ v ∈ range A, (∑ k ∈ range A, ee (2 * (↑k - ↑n) * (Real.pi * ↑g / ↑P) - 2 * (↑k - ↑n) * (Real.pi * ↑v / ↑A)) / ↑(d k)) * a (Real.pi * ↑v / ↑A) = ↑(↑A * ↑P) * a α
    --> ⊢ ∑ g ∈ range P, ↑(κ g) * ∑ v ∈ range A, … * (c • a) (Real.pi * ↑v / ↑A) = ↑(↑A * ↑P) * (c • a) α
    | smul c a _ ha => simp only [Pi.smul_apply, smul_eq_mul, mul_left_comm _ c, ← mul_sum, ha]
    | mem F hF =>
      --> hF : F ∈ {f | ∃ k ≤ 2 * n, f = fun α => ee ((2 * ↑k - ↑(2 * n)) * α)}
      obtain ⟨l, hl, rfl⟩ := hF
      --> l : ℕ;  hl : l ≤ 2 * n
      --> ⊢ ∑ g ∈ range P, ↑(κ g) * ∑ v ∈ range A, … * (fun α => ee ((2 * ↑l - ↑(2 * n)) * α)) (Real.pi * ↑v / ↑A) = ↑(↑A * ↑P) * (fun α => ee ((2 * ↑l - ↑(2 * n)) * α)) α
      have hdl : (d l : ℂ) ≠ 0 := by exact_mod_cast (h0 l (by omega)).ne'
      trans ∑ g ∈ range P, κ g * (ee (2 * ((l : ℝ) - n) * (Real.pi * g / P)) / d l * A)
      --> ⊢ … = ∑ g ∈ range P, ↑(κ g) * (ee (2 * (↑l - ↑n) * (Real.pi * ↑g / ↑P)) / ↑(d l) * ↑A)
      · refine sum_congr rfl fun g _ => ?_
        --> g : ℕ;  x✝ : g ∈ range P
        --> ⊢ ↑(κ g) * ∑ v ∈ range A, (∑ k ∈ range A, ee (2 * (↑k - ↑n) * (Real.pi * ↑g / ↑P) - 2 * (↑k - ↑n) * (Real.pi * ↑v / ↑A)) / ↑(d k)) * (fun α => ee ((2 * ↑l - ↑(2 * n)) * α)) (Real.pi * ↑v / ↑A) = ↑(κ g) * (ee (2 * (↑l - ↑n) * (Real.pi * ↑g / ↑P)) / ↑(d l) * ↑A)
        congr 1; simp only [sum_mul]; rw [sum_comm]
        --> ⊢ ∑ y ∈ range A, ∑ x ∈ range A, ee (2 * (↑y - ↑n) * (Real.pi * ↑g / ↑P) - 2 * (↑y - ↑n) * (Real.pi * ↑x / ↑A)) / ↑(d y) * ee ((2 * ↑l - ↑(2 * n)) * (Real.pi * ↑x / ↑A)) = … * ↑A
        trans ∑ k ∈ range A, ee (2 * ((k : ℝ) - n) * (Real.pi * g / P)) / d k * if (l - k : ℤ) = 0 then (A : ℂ) else 0
        --> ⊢ … = ∑ k ∈ range A, ee (2 * (↑k - ↑n) * (Real.pi * ↑g / ↑P)) / ↑(d k) * if ↑l - ↑k = 0 then ↑A else 0
        · refine sum_congr rfl fun k hk => ?_
          --> k : ℕ;  hk : k ∈ range A
          --> ⊢ ∑ x ∈ range A, ee (2 * (↑k - ↑n) * (Real.pi * ↑g / ↑P) - 2 * (↑k - ↑n) * (Real.pi * ↑x / ↑A)) / ↑(d k) * … = …
          rw [mem_range] at hk
          --> hk : k < A
          rw [← roots _ _ (by rw [abs_lt]; omega), mul_sum]
          --> ⊢ … = ∑ i ∈ range A, … * ee (2 * ↑(↑l - ↑k) * (Real.pi * ↑i / ↑A))
          simp only [div_mul_eq_mul_div, ← ee_add]; congr! 3; push_cast; /-> a✝ : x✝ ∈ range A  ⊢ 2 * (↑k - ↑n) * (Real.pi * ↑g / ↑P) - 2 * (↑k - ↑n) * (Real.pi * ↑x✝ / ↑A) + (2 * ↑l - 2 * ↑n) * (Real.pi * ↑x✝ / ↑A) = 2 * (↑k - ↑n) * (Real.pi * ↑g / ↑P) + 2 * (↑l - ↑k) * (Real.pi * ↑x✝ / ↑A) -/ ring
        --> ⊢ (∑ k ∈ range A, ee (2 * (↑k - ↑n) * (Real.pi * ↑g / ↑P)) / ↑(d k) * if ↑l - ↑k = 0 then ↑A else 0) = …
        · simp [sub_eq_zero, show l < A by omega]
      --> ⊢ ∑ g ∈ range P, ↑(κ g) * (ee (2 * (↑l - ↑n) * (Real.pi * ↑g / ↑P)) / ↑(d l) * ↑A) = …
      trans ∑ a ∈ range M, ∑ b ∈ range M, y a * y b * (A / d l) * (ee (2 * (b - a) * α) * if (l - n + a - b : ℤ) = 0 then (P : ℂ) else 0)
      --> ⊢ … = ∑ a ∈ range M, ∑ b ∈ range M, ↑(y a) * ↑(y b) * (↑A / ↑(d l)) * (ee (2 * (↑b - ↑a) * α) * if ↑l - ↑n + ↑a - ↑b = 0 then ↑P else 0)
      · simp only [κ, Complex.normSq_eq_conj_mul_self, map_sum, sum_mul_sum]; simp only [sum_mul]; rw [sum_comm]
        --> ⊢ ∑ y_1 ∈ range M, ∑ x ∈ range P, ∑ i ∈ range M, (starRingEnd ℂ) (↑(y y_1) * ee (2 * ↑y_1 * (α - Real.pi * ↑x / ↑P))) * (↑(y i) * ee (2 * ↑i * (α - Real.pi * ↑x / ↑P))) * (ee (2 * (↑l - ↑n) * (Real.pi * ↑x / ↑P)) / ↑(d l) * ↑A) = …
        refine sum_congr rfl fun a ha => ?_
        --> a : ℕ;  ha : a ∈ range M
        --> ⊢ ∑ x ∈ range P, ∑ i ∈ range M, (starRingEnd ℂ) (↑(y a) * ee (2 * ↑a * (α - Real.pi * ↑x / ↑P))) * … * … = …
        rw [sum_comm]; refine sum_congr rfl fun b hb => ?_
        --> b : ℕ;  hb : b ∈ range M
        --> ⊢ ∑ x ∈ range P, … * (↑(y b) * ee (2 * ↑b * (α - Real.pi * ↑x / ↑P))) * … = …
        rw [mem_range] at ha hb
        --> ha : a < M;  hb : b < M
        rw [← roots _ _ (by rw [abs_lt]; omega), mul_sum, mul_sum]; refine sum_congr rfl fun g _ => ?_
        --> g : ℕ;  x✝ : g ∈ range P
        --> ⊢ (starRingEnd ℂ) (↑(y a) * ee (2 * ↑a * (α - Real.pi * ↑g / ↑P))) * (↑(y b) * ee (2 * ↑b * (α - Real.pi * ↑g / ↑P))) * (ee (2 * (↑l - ↑n) * (Real.pi * ↑g / ↑P)) / ↑(d l) * ↑A) = ↑(y a) * ↑(y b) * (↑A / ↑(d l)) * (ee (2 * (↑b - ↑a) * α) * ee (2 * ↑(↑l - ↑n + ↑a - ↑b) * (Real.pi * ↑g / ↑P)))
        rw [← ee_add, show 2 * (b - a) * α + 2 * ((l - n + a - b : ℤ) : ℝ) * (Real.pi * g / P) =
          -(2 * a * (α - Real.pi * g / P)) + 2 * b * (α - Real.pi * g / P) + 2 * ((l : ℝ) - n) * (Real.pi * g / P) by push_cast; /-> ⊢ 2 * (↑b - ↑a) * α + 2 * (↑l - ↑n + ↑a - ↑b) * (Real.pi * ↑g / ↑P) = … -/ ring]
        --> ⊢ … = ↑(y a) * ↑(y b) * (↑A / ↑(d l)) * ee (-(2 * ↑a * (α - Real.pi * ↑g / ↑P)) + 2 * ↑b * (α - Real.pi * ↑g / ↑P) + 2 * (↑l - ↑n) * (Real.pi * ↑g / ↑P))
        simp only [ee_add, map_mul, ee_conj, Complex.conj_ofReal]; /-> ⊢ ↑(y a) * ee (-(2 * ↑a * (α - Real.pi * ↑g / ↑P))) * … * … = ↑(y a) * ↑(y b) * (↑A / ↑(d l)) * (ee (-(2 * ↑a * (α - Real.pi * ↑g / ↑P))) * ee (2 * ↑b * (α - Real.pi * ↑g / ↑P)) * ee (2 * (↑l - ↑n) * (Real.pi * ↑g / ↑P))) -/ ring
      --> ⊢ ∑ a ∈ range M, ∑ b ∈ range M, ↑(y a) * ↑(y b) * (↑A / ↑(d l)) * (ee (2 * (↑b - ↑a) * α) * if ↑l - ↑n + ↑a - ↑b = 0 then ↑P else 0) = …
      trans d l * (A / d l * (ee ((2 * l - (2 * n : ℕ)) * α) * P))
      --> ⊢ … = ↑(d l) * (↑A / ↑(d l) * (ee ((2 * ↑l - ↑(2 * n)) * α) * ↑P))
      · generalize (A / d l : ℂ) = c
        --> c : ℂ
        --> ⊢ ∑ a ∈ range M, ∑ b ∈ range M, ↑(y a) * ↑(y b) * c * … = ↑(d l) * (c * (ee ((2 * ↑l - ↑(2 * n)) * α) * ↑P))
        rw [hd, Complex.ofReal_sum, sum_mul]; refine sum_congr rfl fun a _ => ?_
        --> a : ℕ;  x✝ : a ∈ range M  ⊢ … = ↑(if n ≤ a + l ∧ a + l - n < M then y a * y (a + l - n) else 0) * …
        split_ifs with h
        --> h : n ≤ a + l ∧ a + l - n < M  ⊢ … = ↑(y a * y (a + l - n)) * …
        · rw [sum_eq_single_of_mem _ (mem_range.2 h.2) fun b _ e => by rw [if_neg (by omega)]; simp, if_pos (by omega)]
          --> ⊢ ↑(y a) * ↑(y (a + l - n)) * c * (ee (2 * (↑(a + l - n) - ↑a) * α) * ↑P) = …
          push_cast [h.1]; /-> ⊢ ↑(y a) * ↑(y (a + l - n)) * c * (ee (2 * (↑a + ↑l - ↑n - ↑a) * α) * ↑P) = ↑(y a) * ↑(y (a + l - n)) * (c * (ee ((2 * ↑l - 2 * ↑n) * α) * ↑P)) -/ ring_nf
        --> h : ¬(n ≤ a + l ∧ a + l - n < M)
        --> ⊢ ∑ b ∈ range M, ↑(y a) * ↑(y b) * c * (ee (2 * (↑b - ↑a) * α) * if ↑l - ↑n + ↑a - ↑b = 0 then ↑P else 0) = ↑0 * (c * (ee ((2 * ↑l - ↑(2 * n)) * α) * ↑P))
        · rw [sum_eq_zero fun b e => by rw [mem_range] at e; rw [if_neg (by omega)]; simp]; /-> ⊢ 0 = ↑0 * (c * (ee ((2 * ↑l - ↑(2 * n)) * α) * ↑P)) -/ simp
      --> ⊢ ↑(d l) * (↑A / ↑(d l) * (ee ((2 * ↑l - ↑(2 * n)) * α) * ↑P)) = …
      · push_cast; /-> ⊢ ↑(d l) * (↑A / ↑(d l) * (ee ((2 * ↑l - 2 * ↑n) * α) * ↑P)) = ↑A * ↑P * ee ((2 * ↑l - 2 * ↑n) * α) -/ field_simp
  have := congrArg Complex.re (key _ hf)
  --> this : (∑ g ∈ range P, ↑(κ g) * ∑ v ∈ range A, (∑ k ∈ range A, ee (2 * (↑k - ↑n) * (Real.pi * ↑g / ↑P) - 2 * (↑k - ↑n) * (Real.pi * ↑v / ↑A)) / ↑(d k)) * ↑(f (Real.pi * ↑v / ↑A))).re = (↑(↑A * ↑P) * ↑(f α)).re
  simp only [Complex.re_sum, Complex.re_ofReal_mul, Complex.re_mul_ofReal, Complex.div_ofReal_re, ee, Complex.exp_ofReal_mul_I_re, Complex.ofReal_re] at this
  --> this : ∑ x ∈ range P, κ x * ∑ x_1 ∈ range A, (∑ x_2 ∈ range A, Real.cos (2 * (↑x_2 - ↑n) * (Real.pi * ↑x / ↑P) - 2 * (↑x_2 - ↑n) * (Real.pi * ↑x_1 / ↑A)) / d x_2) * f (Real.pi * ↑x_1 / ↑A) = ↑A * ↑P * f α
  exact nonneg_of_mul_nonneg_right ((sum_nonneg fun g hg => mul_nonneg (Complex.normSq_nonneg _) (H g (mem_range.1 hg))).trans_eq this) (by positivity)

end QT
end

/-! # Polynomials in the sums over all electrons -/
noncomputable section
namespace QT
open Finset ComplexConjugate Numerics

lemma ell3 (l) : ell (3 * l) = l := by unfold ell; /-> ⊢ (3 * l + 2) / 3 = l -/ omega
lemma code3 (l) : code (3 * l) = 0 := by simp [code]
lemma col3 (l) : col (3 * l) = l := by simp [col, code3, ell3]
@[simp] lemma ell0 : ell 0 = 0 := ell3 0
@[simp] lemma code0 : code 0 = 0 := code3 0
@[simp] lemma col0 : col 0 = 0 := col3 0
@[simp] lemma dim0 : dim 0 = 1 := by simp [dim]
lemma cases3 (c) : c % 3 = 0 ∧ code c = 0 ∧ code (bar c) = 0 ∧ col c = ell c ∧ ell (c % 3) = 0 ∨
    c % 3 = 1 ∧ code c = 1 ∧ code (bar c) = 4 ∧ col c = ell c + 1 ∧ ell (c % 3) = 1 ∧ 0 < ell c ∨
    c % 3 = 2 ∧ code c = 4 ∧ code (bar c) = 1 ∧ col c + 1 = ell c ∧ ell (c % 3) = 1 := by
  unfold col code bar ell; split_ifs <;> omega
lemma ell_bar (c) : ell (bar c) = ell c := by unfold bar ell; /-> ⊢ ((if c % 3 = 1 then c + 1 else if c % 3 = 2 then c - 1 else c) + 2) / 3 = (c + 2) / 3 -/ split_ifs <;> omega
lemma dim_bar (c) : dim (bar c) = dim c := by simp [dim, ell_bar]
lemma col_le (c) : col c ≤ 2 * ell c := by have := cases3 c; /-> this : c % 3 = 0 ∧ code c = 0 ∧ code (bar c) = 0 ∧ col c = ell c ∧ ell (c % 3) = 0 ∨ c % 3 = 1 ∧ code c = 1 ∧ code (bar c) = 4 ∧ col c = ell c + 1 ∧ ell (c % 3) = 1 ∧ 0 < ell c ∨ c % 3 = 2 ∧ code c = 4 ∧ code (bar c) = 1 ∧ col c + 1 = ell c ∧ ell (c % 3) = 1 -/ omega
lemma le_of_dim {p c} (h : p ∈ range (dim c)) : p ≤ 2 * ell c := mem_range_succ_iff.1 h
lemma two_le : 2 ≤ number := by unfold number; /-> ⊢ 2 ≤ 12 -/ omega
lemma number_ne : (number : ℂ) ≠ 0 := Nat.cast_ne_zero.2 (by have := two_le; /-> this : 2 ≤ number  ⊢ number ≠ 0 -/ omega)
lemma sign_eq (k) : Numerics.sign k = (-1) ^ k := by
  rw [neg_one_pow_eq_pow_mod_two, Numerics.sign]; rcases Nat.mod_two_eq_zero_or_one k with h | h <;> simp [h]
lemma neg_pow_congr {a b : ℕ} (h : a % 2 = b % 2) : (-1 : ℂ) ^ a = (-1) ^ b := by
  rw [neg_one_pow_eq_pow_mod_two, h, ← neg_one_pow_eq_pow_mod_two]

def RW (r : ℕ) (z : ℂ) : ℂ := z ^ (r % 4) * (-conj z) ^ (r / 4)
@[simp] lemma RW0 (z) : RW 0 z = 1 := by simp [RW]
lemma RW_add (a b z) : RW (code a + code b) z = RW (code a) z * RW (code b) z := by
  rcases cases3 a with h | h | h <;> rcases cases3 b with k | k | k <;> simp [h.2.1, k.2.1, RW] <;> ring
lemma RW_conj (c z) : conj (RW (code c) z) = (-1) ^ ell (c % 3) * RW (code (bar c)) z := by
  rcases cases3 c with h | h | h <;> simp [h.1, h.2.1, h.2.2.1, RW, ell]
def one (c : ℕ) (h : G) (z : ℂ) (p : ℕ) : ℂ := D (2 * ell c) p (col c) h * RW (code c) z
variable (g : Fin number → G) (u : Fin number → ℂ) (i j : Fin number)
def atom (γ : G) (c p : ℕ) : ℂ := ∑ k, one c (γ⁻¹ * g k) (u k) p
@[simp] lemma atom0 (γ) : atom g u γ 0 0 = number := by simp [atom, one]
lemma atom_conj (γ) {c p} (hp : p ≤ 2 * ell c) : conj (atom g u γ c p) = (-1) ^ (p + ell c) * atom g u γ (bar c) (2 * ell c - p) := by
  simp only [atom, map_sum, mul_sum, one, map_mul, D_conj hp (col_le c), RW_conj, ell_bar]
  --> ⊢ ∑ x, (-1) ^ col c * ((-1) ^ p * D (2 * ell c) (2 * ell c - p) (2 * ell c - col c) (γ⁻¹ * g x)) * ((-1) ^ ell (c % 3) * RW (code (bar c)) (u x)) = ∑ i, (-1) ^ (p + ell c) * (D (2 * ell c) (2 * ell c - p) (col (bar c)) (γ⁻¹ * g i) * RW (code (bar c)) (u i))
  have h := cases3 c
  --> h : c % 3 = 0 ∧ code c = 0 ∧ code (bar c) = 0 ∧ col c = ell c ∧ ell (c % 3) = 0 ∨ c % 3 = 1 ∧ code c = 1 ∧ code (bar c) = 4 ∧ col c = ell c + 1 ∧ ell (c % 3) = 1 ∧ 0 < ell c ∨ c % 3 = 2 ∧ code c = 4 ∧ code (bar c) = 1 ∧ col c + 1 = ell c ∧ ell (c % 3) = 1
  rw [show col (bar c) = 2 * ell c - col c by rw [col, ell_bar]; omega, neg_pow_congr (a := p + ell c) (b := p + col c + ell (c % 3)) (by omega)]
  --> ⊢ … = ∑ i, (-1) ^ (p + col c + ell (c % 3)) * (D (2 * ell c) (2 * ell c - p) (2 * ell c - col c) (γ⁻¹ * g i) * RW (code (bar c)) (u i))
  congr! 1; /-> x✝ : Fin number;  a✝ : x✝ ∈ univ  ⊢ (-1) ^ col c * ((-1) ^ p * D (2 * ell c) (2 * ell c - p) (2 * ell c - col c) (γ⁻¹ * g x✝)) * ((-1) ^ ell (c % 3) * RW (code (bar c)) (u x✝)) = (-1) ^ (p + col c + ell (c % 3)) * (D (2 * ell c) (2 * ell c - p) (2 * ell c - col c) (γ⁻¹ * g x✝) * RW (code (bar c)) (u x✝)) -/ ring

def ev (r c0 c1 c2 c3 : ℕ) (T : ℕ → ℕ → ℕ → ℕ → ℝ) (F0 F1 F2 F3 : ℕ → ℂ) : ℂ :=
  ∑ p0 ∈ range (dim c0), ∑ p1 ∈ range (dim c1), ∑ p2 ∈ range (dim c2), ∑ p3 ∈ range (dim c3),
    if p0 + (p1 + p2 + p3 + r % 4) = ell c0 + ell c1 + ell c2 + ell c3 + r / 4 then T p0 p1 p2 p3 * (F0 p0 * F1 p1 * F2 p2 * F3 p3) else 0
def EV (r c0 c1 c2 c3 : ℕ) : (ℕ → ℕ → ℕ → ℕ → ℝ) →ₗ[ℝ] ℂ where
  toFun T := RW r (u i) * ev r c0 c1 c2 c3 T (atom g u (g i) c0) (atom g u (g i) c1) (atom g u (g i) c2) (atom g u (g i) c3)
  map_add' S T := by simp only [ev, ← mul_add, ← sum_add_distrib]; congr! 5; /-> a✝³ : x✝³ ∈ range (dim c0);  a✝² : x✝² ∈ range (dim c1);  a✝¹ : x✝¹ ∈ range (dim c2);  a✝ : x✝ ∈ range (dim c3)  ⊢ (long) -/ split_ifs <;> simp [add_mul]
  map_smul' c T := by simp only [ev, mul_sum, smul_sum]; congr! 4; split_ifs <;> simp; ring
lemma EV_def (r c0 c1 c2 c3 T) : EV g u i r c0 c1 c2 c3 T =
    RW r (u i) * ev r c0 c1 c2 c3 T (atom g u (g i) c0) (atom g u (g i) c1) (atom g u (g i) c2) (atom g u (g i) c3) := rfl
lemma EV_sum (r c0 c1 c2 c3) (s : Finset ℕ) (T : ℕ → ℕ → ℕ → ℕ → ℕ → ℝ) :
    EV g u i r c0 c1 c2 c3 (fun p0 p1 p2 p3 => ∑ k ∈ s, T k p0 p1 p2 p3) = ∑ k ∈ s, EV g u i r c0 c1 c2 c3 (T k) := by
  rw [← map_sum]; congr 1; ext; /-> ⊢ ∑ k ∈ s, T k x✝³ x✝² x✝¹ x✝ = (∑ x ∈ s, T x) x✝³ x✝² x✝¹ x✝ -/ simp only [Finset.sum_apply]
lemma first_iff {r c0 c1 c2 c3 p0 p1 p2 p3} (h : p0 < dim c0) :
    p0 + (p1 + p2 + p3 + r % 4) = ell c0 + ell c1 + ell c2 + ell c3 + r / 4 ↔ first r c0 c1 c2 c3 p1 p2 p3 = p0 := by
  unfold first; /-> ⊢ … ↔ (if ell c0 + ell c1 + ell c2 + ell c3 + r / 4 < p1 + p2 + p3 + r % 4 then dim c0 else ell c0 + ell c1 + ell c2 + ell c3 + r / 4 - (p1 + p2 + p3 + r % 4)) = p0 -/ split_ifs <;> omega
lemma EV_congr {r c0 c1 c2 c3} {S T : ℕ → ℕ → ℕ → ℕ → ℝ}
    (h : ∀ p0 < dim c0, ∀ p1 p2 p3, first r c0 c1 c2 c3 p1 p2 p3 = p0 → S p0 p1 p2 p3 = T p0 p1 p2 p3) :
    EV g u i r c0 c1 c2 c3 S = EV g u i r c0 c1 c2 c3 T := by
  simp only [EV_def, ev]; congr! 6 with p0 h0 p1 _ p2 _ p3 _ e
  --> p0 : ℕ;  h0 : p0 ∈ range (dim c0);  p1 : ℕ;  a✝² : p1 ∈ range (dim c1);  p2 : ℕ
  --> a✝¹ : p2 ∈ range (dim c2);  p3 : ℕ;  a✝ : p3 ∈ range (dim c3)
  --> e : p0 + (p1 + p2 + p3 + r % 4) = ell c0 + ell c1 + ell c2 + ell c3 + r / 4
  --> ⊢ ↑(S p0 p1 p2 p3) * (atom g u (g i) c0 p0 * atom g u (g i) c1 p1 * atom g u (g i) c2 p2 * atom g u (g i) c3 p3) = ↑(T p0 p1 p2 p3) * (atom g u (g i) c0 p0 * atom g u (g i) c1 p1 * atom g u (g i) c2 p2 * atom g u (g i) c3 p3)
  rw [h p0 (mem_range.1 h0) _ _ _ ((first_iff (mem_range.1 h0)).1 e)]
lemma EV_perm (H : Facts) {s} (hs : s < 24) (r) (c : ℕ → ℕ) (T) : EV g u i r (c (perm s 0)) (c (perm s 1)) (c (perm s 2)) (c (perm s 3)) T =
    EV g u i r (c 0) (c 1) (c 2) (c 3) fun p0 p1 p2 p3 =>
      T (sel (perm s 0) p0 p1 p2 p3) (sel (perm s 1) p0 p1 p2 p3) (sel (perm s 2) p0 p1 p2 p3) (sel (perm s 3) p0 p1 p2 p3) := by
  have h (k : Fin 4) := H.1 s hs k k.2
  --> h : ∀ (k : Fin 4), perm s ↑k < 4 ∧ unperm s ↑k < 4 ∧ perm s (unperm s ↑k) = ↑k ∧ unperm s (perm s ↑k) = ↑k
  let e : Equiv.Perm (Fin 4) := ⟨fun k => ⟨_, (h k).1⟩, fun k => ⟨_, (h k).2.1⟩, fun k => Fin.ext (h k).2.2.2, fun k => Fin.ext (h k).2.2.1⟩
  have pi (c : Fin 4 → ℕ) (T) : EV g u i r (c 0) (c 1) (c 2) (c 3) T = RW r (u i) * ∑ p ∈ Fintype.piFinset fun k => range (dim (c k)),
      if ∑ k, p k + r % 4 = ∑ k, ell (c k) + r / 4 then T (p 0) (p 1) (p 2) (p 3) * ∏ k, atom g u (g i) (c k) (p k) else 0 := by
    simp only [EV_def, ev, ← sum_product']; congr 1
    --> ⊢ (∑ x ∈ range (dim (c 0)) ×ˢ range (dim (c 1)) ×ˢ range (dim (c 2)) ×ˢ range (dim (c 3)), if x.1 + (x.2.1 + x.2.2.1 + x.2.2.2 + r % 4) = ell (c 0) + ell (c 1) + ell (c 2) + ell (c 3) + r / 4 then ↑(T x.1 x.2.1 x.2.2.1 x.2.2.2) * (atom g u (g i) (c 0) x.1 * atom g u (g i) (c 1) x.2.1 * atom g u (g i) (c 2) x.2.2.1 * atom g u (g i) (c 3) x.2.2.2) else 0) = …
    refine sum_bij' (fun p _ => ![p.1, p.2.1, p.2.2.1, p.2.2.2]) (fun p _ => (p 0, p 1, p 2, p 3)) ?_ ?_ (fun _ _ => rfl) ?_ ?_
    --> ⊢ ∀ a ∈ …, ![a.1, a.2.1, a.2.2.1, a.2.2.2] ∈ …
    · simp [Fin.forall_fin_succ]
    --> ⊢ ∀ a ∈ …, (a 0, a 1, a 2, a 3) ∈ range (dim (c 0)) ×ˢ range (dim (c 1)) ×ˢ range (dim (c 2)) ×ˢ range (dim (c 3))
    · simp +contextual
    --> ⊢ ∀ a ∈ …, ![(a 0, a 1, a 2, a 3).1, (a 0, a 1, a 2, a 3).2.1, (a 0, a 1, a 2, a 3).2.2.1, (a 0, a 1, a 2, a 3).2.2.2] = a
    · intro p _; ext k; /-> p : Fin 4 → ℕ;  ha✝ : p ∈ Fintype.piFinset fun k => range (dim (c k));  k : Fin (Nat.succ 3)  ⊢ ![(p 0, p 1, p 2, p 3).1, (p 0, p 1, p 2, p 3).2.1, (p 0, p 1, p 2, p 3).2.2.1, (p 0, p 1, p 2, p 3).2.2.2] k = p k -/ fin_cases k <;> rfl
    · intro p _; /-> p : ℕ × ℕ × ℕ × ℕ;  ha✝ : p ∈ range (dim (c 0)) ×ˢ range (dim (c 1)) ×ˢ range (dim (c 2)) ×ˢ range (dim (c 3))  ⊢ (long) -/ simp [Fin.sum_univ_four, Fin.prod_univ_four, add_assoc]
  refine (pi (fun k => c (e k)) T).trans (.trans ?_ (pi (fun k => c k) _).symm)
  congr 1; symm
  refine sum_equiv (e.symm.arrowCongr (.refl _)) (fun p => ?_) fun p _ => ?_
  --> p : Fin 4 → ℕ
  --> ⊢ (p ∈ Fintype.piFinset fun k => range (dim (c ↑k))) ↔ ((Equiv.symm e).arrowCongr (Equiv.refl ℕ)) p ∈ Fintype.piFinset fun k => range (dim (c ↑(e k)))
  · simp only [Fintype.mem_piFinset]; /-> ⊢ (∀ (a : Fin 4), p a ∈ range (dim (c ↑a))) ↔ ∀ (a : Fin 4), … p a ∈ range (dim (c ↑(e a))) -/ exact e.surjective.forall
  --> p : Fin 4 → ℕ;  x✝ : p ∈ Fintype.piFinset fun k => range (dim (c ↑k))  ⊢ (long)
  have s (k : Fin 4) : p k = sel k (p 0) (p 1) (p 2) (p 3) := by fin_cases k <;> rfl
  change _ = if ∑ k, p (e k) + _ = _ then T (p (e 0)) (p (e 1)) (p (e 2)) (p (e 3)) * ∏ k, atom g u (g i) (c (e k)) (p (e k)) else 0
  rw [Equiv.sum_comp e, Equiv.sum_comp e fun k => ell (c k), Equiv.prod_comp e fun k => atom g u (g i) (c k) (p k), s (e 0), s (e 1), s (e 2), s (e 3)]; rfl

lemma unpack {p q d : ℕ} (h : q < d) : (p * d + q) / d = p ∧ (p * d + q) % d = q := (Nat.div_mod_unique (by omega)).2 ⟨by ring, h⟩
lemma sum3_eq (f p q r) : sum3 f p q r = sum3_at f p q r := by
  simp only [sum3, sum3_table]; split_ifs with h
  --> h : fowner (fstart f + ((p * dim (family f 2) + q) * dim (family f 3) + r)) = f ∧ q < dim (family f 2) ∧ r < dim (family f 3)
  --> ⊢ (long)
  · simp only [h.1, Nat.add_sub_cancel_left, unpack h.2.1, unpack h.2.2]
  --> h : ¬(fowner (fstart f + ((p * dim (family f 2) + q) * dim (family f 3) + r)) = f ∧ q < dim (family f 2) ∧ r < dim (family f 3))
  --> ⊢ sum3_at f p q r = sum3_at f p q r
  · rfl
lemma sym3_eq (f p q r) : sym3 f p q r = sym3_at f p q r := by
  simp only [sym3, sym3_table]; split_ifs with h
  --> h : fowner (fstart f + ((p * dim (family f 2) + q) * dim (family f 3) + r)) = f ∧ q < dim (family f 2) ∧ r < dim (family f 3)
  --> ⊢ (long)
  · simp only [h.1, Nat.add_sub_cancel_left, unpack h.2.1, unpack h.2.2]
  --> h : ¬(fowner (fstart f + ((p * dim (family f 2) + q) * dim (family f 3) + r)) = f ∧ q < dim (family f 2) ∧ r < dim (family f 3))
  --> ⊢ sym3_at f p q r = sym3_at f p q r
  · rfl
def val (k x y z w : ℕ) := EV g u i (root k x y) (cls k x y z w 0) (cls k x y z w 1) (cls k x y z w 2) (cls k x y z w 3)
def valT (t : ℕ) : ℂ := val g u i (term t 0) (term t 1) (term t 2) (term t 3) (term t 4) (final t)
lemma family_zero (H : Facts) {f} (hf : f < nF) : ∑ k ∈ range (family f 6), valT g u i (family f 5 + k) = 0 := by
  have ⟨h0, _, _, _, h4, h5, _, h7, _⟩ := H
  --> h0 : ∀ s < 24, ∀ i < 4, perm s i < 4 ∧ unperm s i < 4 ∧ perm s (unperm s i) = i ∧ unperm s (perm s i) = i
  --> left✝³ : ∀ k < 8, ∀ x < xs k, ∀ y < ys k x, ∀ z < zs k, ∀ w < ws k, present k x y z w ≠ 1 ∨ find k x y z w < nT ∧ term (find k x y z w) 0 = k ∧ term (find k x y z w) 1 = x ∧ term (find k x y z w) 2 = y ∧ term (find k x y z w) 3 = z ∧ term (find k x y z w) 4 = w
  --> left✝² : ∀ t < nT, (term t 0 < 8 ∧ term t 1 < xs (term t 0) ∧ term t 2 < ys (term t 0) (term t 1) ∧ term t 3 < zs (term t 0) ∧ term t 4 < ws (term t 0)) ∧ present (term t 0) (term t 1) (term t 2) (term t 3) (term t 4) = 1 ∧ find (term t 0) (term t 1) (term t 2) (term t 3) (term t 4) = t
  --> left✝¹ : ∀ t < nT, term t 6 < nF ∧ family (term t 6) 5 ≤ t ∧ t < family (term t 6) 5 + family (term t 6) 6
  --> h4 : ∀ f < nF, ∀ k < family f 6, family f 5 + k < nT ∧ term (family f 5 + k) 6 = f
  --> h5 : ∀ t < nT, term t 5 < 24 ∧ root (term t 0) (term t 1) (term t 2) = family (term t 6) 4 ∧ ∀ i < 4, cls (term t 0) (term t 1) (term t 2) (term t 3) (term t 4) i = family (term t 6) (perm (term t 5) i)
  --> left✝ : ∀ x < nE, ell (triple x 2) ≤ ell (triple x 1);  h7 : ∀ f < nF, 0 < shares f
  let L := EV g u i (family f 4) (family f 0) (family f 1) (family f 2) (family f 3)
  have a : L (fun _ => sum3 f) = L (sum3_full f) := EV_congr g u i fun p0 h _ _ _ e => by simp only [sum3_eq, sum3_at, lead, e, h, if_true]
  --> a : (L fun x => sum3 f) = L (sum3_full f)
  have b : L (fun _ => sym3 f) = stabilizer f • L (sum3_full f) := by
    rw [← a]
    --> ⊢ (L fun x => sym3 f) = stabilizer f • L fun x => sum3 f
    trans L (∑ s ∈ range 24, (if fixes f s = 1 then (1 : ℝ) else 0) • fun p0 p1 p2 p3 =>
      sum3 f (sel (perm s 1) p0 p1 p2 p3) (sel (perm s 2) p0 p1 p2 p3) (sel (perm s 3) p0 p1 p2 p3))
    --> ⊢ (L fun x => sym3 f) = L (∑ s ∈ range 24, (if fixes f s = 1 then 1 else 0) • fun p0 p1 p2 p3 => sum3 f (sel (perm s 1) p0 p1 p2 p3) (sel (perm s 2) p0 p1 p2 p3) (sel (perm s 3) p0 p1 p2 p3))
    · refine EV_congr g u i fun p0 h _ _ _ e => ?_
      --> p0 : ℕ;  h : p0 < dim (family f 0)
      --> e : first (family f 4) (family f 0) (family f 1) (family f 2) (family f 3) x✝² x✝¹ x✝ = p0
      --> ⊢ sym3 f x✝² x✝¹ x✝ = … p0 x✝² x✝¹ x✝
      simp only [sym3_eq, sym3_at, lead, e, h, if_true, sym3_full, Finset.sum_apply, Pi.smul_apply, smul_eq_mul, ite_mul, one_mul, zero_mul]
    --> ⊢ L (∑ s ∈ range 24, (if fixes f s = 1 then 1 else 0) • fun p0 p1 p2 p3 => sum3 f (sel (perm s 1) p0 p1 p2 p3) (sel (perm s 2) p0 p1 p2 p3) (sel (perm s 3) p0 p1 p2 p3)) = stabilizer f • L fun x => sum3 f
    rw [map_sum, stabilizer, sum_smul]; refine sum_congr rfl fun s hs => ?_
    --> s : ℕ;  hs : s ∈ range 24
    --> ⊢ L ((if fixes f s = 1 then 1 else 0) • …) = (if fixes f s = 1 then 1 else 0) • L fun x => sum3 f
    rw [map_smul]; split_ifs with e
    --> e : fixes f s = 1  ⊢ (1 • L …) = 1 • L fun x => sum3 f
    · have := EV_perm g u i H (mem_range.1 hs) (family f 4) (family f) fun _ => sum3 f
      --> this : ((EV g u i (family f 4) (family f (perm s 0)) (family f (perm s 1)) (family f (perm s 2)) (family f (perm s 3))) fun x => sum3 f) = (EV g u i (family f 4) (family f 0) (family f 1) (family f 2) (family f 3)) fun p0 p1 p2 p3 => sum3 f (sel (perm s 1) p0 p1 p2 p3) (sel (perm s 2) p0 p1 p2 p3) (sel (perm s 3) p0 p1 p2 p3)
      simp only [fixes, ite_eq_left_iff, zero_ne_one, imp_false, not_not] at e
      --> e : family f (perm s 0) = family f 0 ∧ family f (perm s 1) = family f 1 ∧ family f (perm s 2) = family f 2 ∧ family f (perm s 3) = family f 3
      simp only [e] at this
      --> this : (… fun x => sum3 f) = (EV g u i (family f 4) (family f 0) (family f 1) (family f 2) (family f 3)) …
      exact congrArg _ this.symm
    --> e : ¬fixes f s = 1  ⊢ (0 • L …) = 0 • L fun x => sum3 f
    · simp
  --> b : (L fun x => sym3 f) = stabilizer f • L (sum3_full f)
  trans ∑ k ∈ range (family f 6), L (sum3_term (family f 5 + k) - (share (family f 5 + k) / shares f) • fun _ => sym3 f)
  --> ⊢ … = ∑ k ∈ range (family f 6), L (sum3_term (family f 5 + k) - (share (family f 5 + k) / shares f) • fun x => sym3 f)
  · refine sum_congr rfl fun k hk => ?_
    --> k : ℕ;  hk : k ∈ range (family f 6)  ⊢ valT g u i (family f 5 + k) = …
    obtain ⟨ht, e⟩ := h4 f hf k (mem_range.1 hk)
    --> ht : family f 5 + k < nT;  e : term (family f 5 + k) 6 = f
    generalize family f 5 + k = t at ht e
    --> t : ℕ;  ht : t < nT;  e : term t 6 = f
    --> ⊢ valT g u i t = L (sum3_term t - (share t / shares f) • fun x => sym3 f)
    obtain ⟨hs, hr, hc⟩ := h5 t ht
    --> hs : term t 5 < 24;  hr : root (term t 0) (term t 1) (term t 2) = family (term t 6) 4
    --> hc : ∀ i < 4, cls (term t 0) (term t 1) (term t 2) (term t 3) (term t 4) i = family (term t 6) (perm (term t 5) i)
    rw [valT, val, hr, hc 0 (by omega), hc 1 (by omega), hc 2 (by omega), hc 3 (by omega), e, EV_perm g u i H hs]
    --> ⊢ ((EV g u i (family f 4) (family f 0) (family f 1) (family f 2) (family f 3)) fun p0 p1 p2 p3 => final t (sel (perm (term t 5) 0) p0 p1 p2 p3) (sel (perm (term t 5) 1) p0 p1 p2 p3) (sel (perm (term t 5) 2) p0 p1 p2 p3) (sel (perm (term t 5) 3) p0 p1 p2 p3)) = …
    refine congrArg L ?_; ext p0 p1 p2 p3
    --> p0 p1 p2 p3 : ℕ  ⊢ … = … p0 p1 p2 p3
    have s (F : ℕ → ℕ) (k) (h : k < 4) : sel k (F 0) (F 1) (F 2) (F 3) = F k := by interval_cases k <;> rfl
    have (k) (h : k < 4) := (s (fun k => sel (perm (term t 5) k) p0 p1 p2 p3) _ (h0 _ hs k h).2.1).trans (congrArg (sel · p0 p1 p2 p3) (h0 _ hs k h).2.2.1)
    --> this : ∀ k < 4, sel (unperm (term t 5) k) (sel (perm (term t 5) 0) p0 p1 p2 p3) (sel (perm (term t 5) 1) p0 p1 p2 p3) (sel (perm (term t 5) 2) p0 p1 p2 p3) (sel (perm (term t 5) 3) p0 p1 p2 p3) = sel k p0 p1 p2 p3
    rw [final, sym3_for, this 1 (by omega), this 2 (by omega), this 3 (by omega), e]; /-> ⊢ stage3 (term t 0) (term t 1) (term t 2) (term t 3) (term t 4) … … … … - share t / shares f * sym3 f (sel 1 p0 p1 p2 p3) (sel 2 p0 p1 p2 p3) (sel 3 p0 p1 p2 p3) = … -/ rfl
  --> ⊢ ∑ k ∈ range (family f 6), L (sum3_term (family f 5 + k) - (share (family f 5 + k) / shares f) • fun x => sym3 f) = 0
  simp only [map_sub, map_smul, sum_sub_distrib]
  --> ⊢ (∑ x ∈ range (family f 6), L (sum3_term (family f 5 + x)) - ∑ x ∈ range (family f 6), (share (family f 5 + x) / shares f) • L fun x => sym3 f) = 0
  rw [← sum_smul, b, smul_smul, ← sum_div, div_mul_eq_mul_div, ← shares, div_self (h7 f hf).ne', one_smul, ← map_sum, sub_eq_zero]
  --> ⊢ L (∑ x ∈ range (family f 6), sum3_term (family f 5 + x)) = L (sum3_full f)
  congr 1; ext; /-> ⊢ (∑ x ∈ range (family f 6), sum3_term (family f 5 + x)) x✝³ x✝² x✝¹ x✝ = sum3_full f x✝³ x✝² x✝¹ x✝ -/ simp only [Finset.sum_apply, sum3_full]

def TV (k : ℕ) : ℂ := ∑ x ∈ range (xs k), ∑ y ∈ range (ys k x), ∑ z ∈ range (zs k), ∑ w ∈ range (ws k),
  if present k x y z w = 1 then val g u i k x y z w (if k < 2 then final (find k x y z w) else stage3 k x y z w) else 0
lemma all_zero (H : Facts) : ∑ k ∈ range 8, TV g u i k = 0 := by
  have ⟨_, h1, h2, h3, h4, _⟩ := H
  --> left✝ : ∀ s < 24, ∀ i < 4, perm s i < 4 ∧ unperm s i < 4 ∧ perm s (unperm s i) = i ∧ unperm s (perm s i) = i
  --> h1 : ∀ k < 8, ∀ x < xs k, ∀ y < ys k x, ∀ z < zs k, ∀ w < ws k, present k x y z w ≠ 1 ∨ find k x y z w < nT ∧ term (find k x y z w) 0 = k ∧ term (find k x y z w) 1 = x ∧ term (find k x y z w) 2 = y ∧ term (find k x y z w) 3 = z ∧ term (find k x y z w) 4 = w
  --> h2 : ∀ t < nT, (term t 0 < 8 ∧ term t 1 < xs (term t 0) ∧ term t 2 < ys (term t 0) (term t 1) ∧ term t 3 < zs (term t 0) ∧ term t 4 < ws (term t 0)) ∧ present (term t 0) (term t 1) (term t 2) (term t 3) (term t 4) = 1 ∧ find (term t 0) (term t 1) (term t 2) (term t 3) (term t 4) = t
  --> h3 : ∀ t < nT, term t 6 < nF ∧ family (term t 6) 5 ≤ t ∧ t < family (term t 6) 5 + family (term t 6) 6
  --> h4 : ∀ f < nF, ∀ k < family f 6, family f 5 + k < nT ∧ term (family f 5 + k) 6 = f
  trans ∑ t ∈ range nT, valT g u i t
  --> ⊢ ∑ k ∈ range 8, TV g u i k = ∑ t ∈ range nT, valT g u i t
  · simp only [TV, sum_sigma']; rw [← sum_filter]; symm
    refine sum_bij' (fun t _ => ⟨term t 0, term t 1, term t 2, term t 3, term t 4⟩) (fun a _ => find a.1 a.2.1 a.2.2.1 a.2.2.2.1 a.2.2.2.2) ?_ ?_ ?_ ?_ ?_ <;>
      simp only [mem_filter, mem_sigma, mem_range]
    --> ⊢ ∀ a < nT, (term a 0 < 8 ∧ term a 1 < xs (term a 0) ∧ term a 2 < ys (term a 0) (term a 1) ∧ term a 3 < zs (term a 0) ∧ term a 4 < ws (term a 0)) ∧ present (term a 0) (term a 1) (term a 2) (term a 3) (term a 4) = 1
    · exact fun t h => ⟨(h2 t h).1, (h2 t h).2.1⟩
    --> ⊢ ∀ (a : (_ : ℕ) × (_ : ℕ) × (_ : ℕ) × (_ : ℕ) × ℕ), (a.fst < 8 ∧ a.snd.fst < xs a.fst ∧ a.snd.snd.fst < ys a.fst a.snd.fst ∧ a.snd.snd.snd.fst < zs a.fst ∧ a.snd.snd.snd.snd < ws a.fst) ∧ present a.fst a.snd.fst a.snd.snd.fst a.snd.snd.snd.fst a.snd.snd.snd.snd = 1 → find a.fst a.snd.fst a.snd.snd.fst a.snd.snd.snd.fst a.snd.snd.snd.snd < nT
    · exact fun _ ⟨⟨a, b, c, d, e⟩, f⟩ => ((h1 _ a _ b _ c _ d _ e).neg_resolve_left f).1
    --> ⊢ ∀ a < nT, find (term a 0) (term a 1) (term a 2) (term a 3) (term a 4) = a
    · exact fun t h => (h2 t h).2.2
    · intro _ ⟨⟨a, b, c, d, e⟩, f⟩
      --> a✝ : (_ : ℕ) × (_ : ℕ) × (_ : ℕ) × (_ : ℕ) × ℕ;  a : a✝.fst < 8;  b : a✝.snd.fst < xs a✝.fst
      --> c : a✝.snd.snd.fst < ys a✝.fst a✝.snd.fst;  d : a✝.snd.snd.snd.fst < zs a✝.fst
      --> e : a✝.snd.snd.snd.snd < ws a✝.fst
      --> f : present a✝.fst a✝.snd.fst a✝.snd.snd.fst a✝.snd.snd.snd.fst a✝.snd.snd.snd.snd = 1  ⊢ (long)
      obtain ⟨_, a, b, c, d, e⟩ := (h1 _ a _ b _ c _ d _ e).neg_resolve_left f
      --> a✝ : a✝¹.fst < 8;  b✝ : a✝¹.snd.fst < xs a✝¹.fst;  c✝ : a✝¹.snd.snd.fst < ys a✝¹.fst a✝¹.snd.fst
      --> d✝ : a✝¹.snd.snd.snd.fst < zs a✝¹.fst;  e✝ : a✝¹.snd.snd.snd.snd < ws a✝¹.fst
      --> f : present a✝¹.fst a✝¹.snd.fst a✝¹.snd.snd.fst a✝¹.snd.snd.snd.fst a✝¹.snd.snd.snd.snd = 1
      --> left✝ : find a✝¹.fst a✝¹.snd.fst a✝¹.snd.snd.fst a✝¹.snd.snd.snd.fst a✝¹.snd.snd.snd.snd < nT
      --> a : term (find a✝¹.fst a✝¹.snd.fst a✝¹.snd.snd.fst a✝¹.snd.snd.snd.fst a✝¹.snd.snd.snd.snd) 0 = a✝¹.fst
      --> b : term (find a✝¹.fst a✝¹.snd.fst a✝¹.snd.snd.fst a✝¹.snd.snd.snd.fst a✝¹.snd.snd.snd.snd) 1 = a✝¹.snd.fst
      --> c : term (find a✝¹.fst a✝¹.snd.fst a✝¹.snd.snd.fst a✝¹.snd.snd.snd.fst a✝¹.snd.snd.snd.snd) 2 = a✝¹.snd.snd.fst
      --> d : term (find a✝¹.fst a✝¹.snd.fst a✝¹.snd.snd.fst a✝¹.snd.snd.snd.fst a✝¹.snd.snd.snd.snd) 3 = a✝¹.snd.snd.snd.fst
      --> e : term (find a✝¹.fst a✝¹.snd.fst a✝¹.snd.snd.fst a✝¹.snd.snd.snd.fst a✝¹.snd.snd.snd.snd) 4 = a✝¹.snd.snd.snd.snd
      --> ⊢ (long)
      rw [a, b, c, d, e]
    --> ⊢ ∀ a < nT, valT g u i a = (val g u i (term a 0) (term a 1) (term a 2) (term a 3) (term a 4)) (if term a 0 < 2 then final (find (term a 0) (term a 1) (term a 2) (term a 3) (term a 4)) else stage3 (term a 0) (term a 1) (term a 2) (term a 3) (term a 4))
    · intro t h
      --> t : ℕ;  h : t < nT
      --> ⊢ valT g u i t = (val g u i (term t 0) (term t 1) (term t 2) (term t 3) (term t 4)) (if term t 0 < 2 then final (find (term t 0) (term t 1) (term t 2) (term t 3) (term t 4)) else stage3 (term t 0) (term t 1) (term t 2) (term t 3) (term t 4))
      rw [(h2 t h).2.2, valT]; split_ifs with e
      --> e : term t 0 < 2
      --> ⊢ … (final t) = (val g u i (term t 0) (term t 1) (term t 2) (term t 3) (term t 4)) (final t)
      · rfl
      --> e : ¬term t 0 < 2
      --> ⊢ … (final t) = (val g u i (term t 0) (term t 1) (term t 2) (term t 3) (term t 4)) (stage3 (term t 0) (term t 1) (term t 2) (term t 3) (term t 4))
      · congr 1; ext; /-> ⊢ final t x✝³ x✝² x✝¹ x✝ = stage3 (term t 0) (term t 1) (term t 2) (term t 3) (term t 4) x✝³ x✝² x✝¹ x✝ -/ simp only [final, share, e, if_false, zero_div, zero_mul, sub_zero]
  --> ⊢ ∑ t ∈ range nT, valT g u i t = 0
  rw [← sum_eq_zero fun f hf => family_zero g u i H (mem_range.1 hf), sum_sigma']
  --> ⊢ ∑ t ∈ range nT, valT g u i t = ∑ x ∈ (range nF).sigma fun x => range (family x 6), valT g u i (family x.fst 5 + x.snd)
  refine sum_bij' (fun t _ => ⟨term t 6, t - family (term t 6) 5⟩) (fun a _ => family a.1 5 + a.2) ?_ ?_ ?_ ?_ ?_ <;> simp only [mem_sigma, mem_range]
  --> ⊢ ∀ a < nT, term a 6 < nF ∧ a - family (term a 6) 5 < family (term a 6) 6
  · intro t h; have := h3 t h; /-> t : ℕ;  h : t < nT;  this : term t 6 < nF ∧ family (term t 6) 5 ≤ t ∧ t < family (term t 6) 5 + family (term t 6) 6  ⊢ term t 6 < nF ∧ t - family (term t 6) 5 < family (term t 6) 6 -/ omega
  --> ⊢ ∀ (a : (_ : ℕ) × ℕ), a.fst < nF ∧ a.snd < family a.fst 6 → family a.fst 5 + a.snd < nT
  · exact fun a h => (h4 _ h.1 _ h.2).1
  --> ⊢ ∀ a < nT, family (term a 6) 5 + (a - family (term a 6) 5) = a
  · intro t h; have := h3 t h; /-> t : ℕ;  h : t < nT;  this : term t 6 < nF ∧ family (term t 6) 5 ≤ t ∧ t < family (term t 6) 5 + family (term t 6) 6  ⊢ family (term t 6) 5 + (t - family (term t 6) 5) = t -/ omega
  --> ⊢ ∀ (a : (_ : ℕ) × ℕ), a.fst < nF ∧ a.snd < family a.fst 6 → ⟨term (family a.fst 5 + a.snd) 6, family a.fst 5 + a.snd - family (term (family a.fst 5 + a.snd) 6) 5⟩ = a
  · intro a h; /-> a : (_ : ℕ) × ℕ;  h : a.fst < nF ∧ a.snd < family a.fst 6 -/ rw [(h4 _ h.1 _ h.2).2, Nat.add_sub_cancel_left]
  --> ⊢ ∀ a < nT, valT g u i a = valT g u i (family (term a 6) 5 + (a - family (term a 6) 5))
  · intro t h; /-> t : ℕ;  h : t < nT  ⊢ valT g u i t = valT g u i (family (term t 6) 5 + (t - family (term t 6) 5)) -/ rw [Nat.add_sub_cancel' (h3 t h).2.1]

lemma TV_target : TV g u i 3 = ((bohrs * claimed / number - Complex.normSq (u i) / (2 * bohrs) : ℝ) : ℂ) := by
  have := number_ne
  --> this : ↑number ≠ 0
  simp [TV, xs, ys, zs, ws, present, val, root, cls, EV_def, ev, sum_range_succ, stage3, stage2, target, RW, Complex.normSq_eq_conj_mul_self]
  --> ⊢ ↑bohrs * ↑claimed / ↑number / ↑number ^ 4 * (↑number * ↑number * ↑number * ↑number) + -(u i * (starRingEnd ℂ) (u i) * ((↑bohrs)⁻¹ * 2⁻¹ / ↑number ^ 4 * (↑number * ↑number * ↑number * ↑number))) = ↑bohrs * ↑claimed / ↑number - (starRingEnd ℂ) (u i) * u i / (2 * ↑bohrs)
  field_simp; /-> ⊢ (↑bohrs ^ 2 * ↑claimed * 2 + -(↑number * u i * (starRingEnd ℂ) (u i))) / ↑bohrs = (↑bohrs ^ 2 * ↑claimed * 2 - ↑number * u i * (starRingEnd ℂ) (u i)) / ↑bohrs -/ ring

lemma psd_push {ι} {n m} (h : psd n m) (s : Finset ι) (f : ι → ℕ) (hf : ∀ a ∈ s, f a < n) (v : ι → ℝ) :
    0 ≤ ∑ a ∈ s, ∑ b ∈ s, m (f a) (f b) * (v a * v b) := by
  have k (c : ℕ → ℝ) : ∑ i ∈ range n, (∑ a ∈ s, if f a = i then v a else 0) * c i = ∑ a ∈ s, v a * c (f a) := by
    simp only [sum_mul]; rw [sum_comm]; exact sum_congr rfl fun a h => by simp [hf a h]
  refine (h fun i => ∑ a ∈ s, if f a = i then v a else 0).trans_eq ?_
  simp only [mul_assoc, ← mul_sum, mul_comm (m _ _), k]
lemma TV_gram (H : Facts) : 0 ≤ (TV g u i 0).re := by
  obtain ⟨_, _, _, _, _, _, _, _, h8, h9, _⟩ := H
  --> left✝⁷ : ∀ s < 24, ∀ i < 4, perm s i < 4 ∧ unperm s i < 4 ∧ perm s (unperm s i) = i ∧ unperm s (perm s i) = i
  --> left✝⁶ : ∀ k < 8, ∀ x < xs k, ∀ y < ys k x, ∀ z < zs k, ∀ w < ws k, present k x y z w ≠ 1 ∨ find k x y z w < nT ∧ term (find k x y z w) 0 = k ∧ term (find k x y z w) 1 = x ∧ term (find k x y z w) 2 = y ∧ term (find k x y z w) 3 = z ∧ term (find k x y z w) 4 = w
  --> left✝⁵ : ∀ t < nT, (term t 0 < 8 ∧ term t 1 < xs (term t 0) ∧ term t 2 < ys (term t 0) (term t 1) ∧ term t 3 < zs (term t 0) ∧ term t 4 < ws (term t 0)) ∧ present (term t 0) (term t 1) (term t 2) (term t 3) (term t 4) = 1 ∧ find (term t 0) (term t 1) (term t 2) (term t 3) (term t 4) = t
  --> left✝⁴ : ∀ t < nT, term t 6 < nF ∧ family (term t 6) 5 ≤ t ∧ t < family (term t 6) 5 + family (term t 6) 6
  --> left✝³ : ∀ f < nF, ∀ k < family f 6, family f 5 + k < nT ∧ term (family f 5 + k) 6 = f
  --> left✝² : ∀ t < nT, term t 5 < 24 ∧ root (term t 0) (term t 1) (term t 2) = family (term t 6) 4 ∧ ∀ i < 4, cls (term t 0) (term t 1) (term t 2) (term t 3) (term t 4) i = family (term t 6) (perm (term t 5) i)
  --> left✝¹ : ∀ x < nE, ell (triple x 2) ≤ ell (triple x 1);  left✝ : ∀ f < nF, 0 < shares f
  --> h8 : ∀ x < nP, ∀ p < dim (pair x 0), ∀ q < dim (pair x 1), block_at x p q < nG ∧ place x p q < block (block_at x p q) 0 ∧ listed (block_at x p q) (place x p q) 0 = x ∧ listed (block_at x p q) (place x p q) 1 = p ∧ listed (block_at x p q) (place x p q) 2 = q
  --> h9 : ∀ b < nG, psd (block b 0) fun i j => gram (listed b i 0) (listed b i 1) (listed b i 2) (listed b j 0) (listed b j 1) (listed b j 2)
  let S := (range nP).sigma fun x => range (dim (pair x 0)) ×ˢ range (dim (pair x 1))
  let F (a : Σ _ : ℕ, ℕ × ℕ) := RW (code (pair a.1 2)) (u i) * atom g u (g i) (pair a.1 0) a.2.1 * atom g u (g i) (pair a.1 1) a.2.2
  let key (a : Σ _ : ℕ, ℕ × ℕ) : ℕ × ℤ := (pair a.1 3, (a.2.1 + a.2.2 + code (pair a.1 2) % 4 : ℕ) - (ell (pair a.1 0) + ell (pair a.1 1) + code (pair a.1 2) / 4 : ℕ))
  have e : TV g u i 0 = ∑ a ∈ S, ∑ b ∈ S with key b = key a, gram a.1 a.2.1 a.2.2 b.1 b.2.1 b.2.2 * (F a * conj (F b)) := by
    simp only [sum_filter]; simp only [S, sum_sigma, sum_product]
    --> ⊢ TV g u i 0 = ∑ x ∈ range nP, ∑ x_1 ∈ range (dim (pair x 0)), ∑ x_2 ∈ range (dim (pair x 1)), ∑ x_3 ∈ range nP, ∑ x_4 ∈ range (dim (pair x_3 0)), ∑ x_5 ∈ range (dim (pair x_3 1)), if key ⟨x_3, (x_4, x_5)⟩ = key ⟨x, (x_1, x_2)⟩ then ↑(gram x x_1 x_2 x_3 x_4 x_5) * (F ⟨x, (x_1, x_2)⟩ * (starRingEnd ℂ) (F ⟨x_3, (x_4, x_5)⟩)) else 0
    refine sum_congr rfl fun x _ => ?_
    --> x : ℕ;  x✝ : x ∈ range nP
    --> ⊢ (∑ y ∈ range (ys 0 x), ∑ z ∈ range (zs 0), ∑ w ∈ range (ws 0), if present 0 x y z w = 1 then (val g u i 0 x y z w) (if 0 < 2 then final (find 0 x y z w) else stage3 0 x y z w) else 0) = …
    simp only [sum_comm (t := range nP)]; refine sum_congr rfl fun y _ => ?_
    --> y : ℕ;  x✝ : y ∈ range nP
    --> ⊢ (∑ z ∈ range (zs 0), …) = ∑ x_1 ∈ range (dim (pair x 0)), ∑ x_2 ∈ range (dim (pair x 1)), ∑ x_3 ∈ range (dim (pair y 0)), ∑ x_4 ∈ range (dim (pair y 1)), if key ⟨y, (x_3, x_4)⟩ = key ⟨x, (x_1, x_2)⟩ then ↑(gram x x_1 x_2 y x_3 x_4) * (F ⟨x, (x_1, x_2)⟩ * (starRingEnd ℂ) (F ⟨y, (x_3, x_4)⟩)) else 0
    simp only [show zs 0 = 1 from rfl, show ws 0 = 1 from rfl, sum_range_one, present, if_true, key, Prod.mk.injEq]
    by_cases h : pair x 3 = pair y 3
    swap; /-> h : ¬pair x 3 = pair y 3  ⊢ (long) -/ · simp [h, Ne.symm h]
    --> h : pair x 3 = pair y 3  ⊢ (long)
    simp only [h, if_true, true_and]
    --> ⊢ (val g u i 0 x y 0 0) (if 0 < 2 then final (find 0 x y 0 0) else stage3 0 x y 0 0) = ∑ x_1 ∈ range (dim (pair x 0)), ∑ x_2 ∈ range (dim (pair x 1)), ∑ x_3 ∈ range (dim (pair y 0)), ∑ x_4 ∈ range (dim (pair y 1)), if ↑(x_3 + x_4 + code (pair y 2) % 4) - ↑(ell (pair y 0) + ell (pair y 1) + code (pair y 2) / 4) = ↑(x_1 + x_2 + code (pair x 2) % 4) - ↑(ell (pair x 0) + ell (pair x 1) + code (pair x 2) / 4) then … else 0
    change EV g u i (code (pair x 2) + code (bar (pair y 2))) (pair x 0) (pair x 1) (bar (pair y 0)) (bar (pair y 1)) (final _) = _
    --> ⊢ (EV g u i (code (pair x 2) + code (bar (pair y 2))) (pair x 0) (pair x 1) (bar (pair y 0)) (bar (pair y 1))) (final (find 0 x y 0 0)) = …
    simp only [EV_def, ev, mul_sum, dim_bar, ell_bar]
    refine sum_congr rfl fun p _ => sum_congr rfl fun q _ => ?_
    --> p : ℕ;  x✝¹ : p ∈ range (dim (pair x 0));  q : ℕ;  x✝ : q ∈ range (dim (pair x 1))  ⊢ (long)
    rw [← sum_range_reflect]; refine sum_congr rfl fun r hr => ?_
    --> r : ℕ;  hr : r ∈ range (dim (pair y 0))  ⊢ (long)
    rw [← sum_range_reflect]; refine sum_congr rfl fun s hs => ?_
    --> s : ℕ;  hs : s ∈ range (dim (pair y 1))  ⊢ (long)
    have hr := le_of_dim hr; have hs := le_of_dim hs
    --> hr : r ≤ 2 * ell (pair y 0);  hs : s ≤ 2 * ell (pair y 1)  ⊢ (long)
    simp only [dim, Nat.add_sub_cancel, mul_ite, mul_zero]
    refine if_congr ?_ ?_ rfl
    --> ⊢ p + (q + (2 * ell (pair y 0) - r) + (2 * ell (pair y 1) - s) + … % 4) = ell (pair x 0) + ell (pair x 1) + ell (pair y 0) + ell (pair y 1) + (code (pair x 2) + code (bar (pair y 2))) / 4 ↔ ↑(r + s + code (pair y 2) % 4) - … = ↑(p + q + code (pair x 2) % 4) - …
    · rcases cases3 (pair x 2) with h | h | h <;> rcases cases3 (pair y 2) with k | k | k <;> rw [h.2.1, k.2.1, k.2.2.1] <;> omega
    --> ⊢ RW … (u i) * (↑(final (find 0 x y 0 0) p q (2 * ell (pair y 0) - r) (2 * ell (pair y 1) - s)) * (atom g u (g i) (pair x 0) p * atom g u (g i) (pair x 1) q * atom g u (g i) (bar (pair y 0)) (2 * ell (pair y 0) - r) * atom g u (g i) (bar (pair y 1)) (2 * ell (pair y 1) - s))) = ↑(gram x p q y r s) * (F ⟨x, (p, q)⟩ * (starRingEnd ℂ) (F ⟨y, (r, s)⟩))
    simp only [F, map_mul, atom_conj g u _ hr, atom_conj g u _ hs, RW_conj, RW_add, gram, sign_eq]; push_cast
    ring_nf; simp [pow_mul']
  rw [e, ← sum_fiberwise_of_maps_to (t := S.image key) (g := key) fun a h => mem_image_of_mem _ h, Complex.re_sum]
  --> ⊢ 0 ≤ ∑ i ∈ image key S, (∑ i ∈ S with key i = i, ∑ b ∈ S with key b = key i, ↑(gram i.fst i.snd.1 i.snd.2 b.fst b.snd.1 b.snd.2) * (F i * (starRingEnd ℂ) (F b))).re
  refine sum_nonneg fun k hk => ?_
  --> k : ℕ × ℤ;  hk : k ∈ image key S  ⊢ 0 ≤ (∑ i ∈ S with key i = k, …).re
  obtain ⟨c, hc, rfl⟩ := mem_image.1 hk
  --> c : (_ : ℕ) × ℕ × ℕ;  hc : c ∈ S;  hk : key c ∈ image key S  ⊢ 0 ≤ (∑ i ∈ S with key i = key c, …).re
  have ok (a) (h : a ∈ S) := h8 a.1 (by simp [S] at h; exact h.1) a.2.1 (by simp [S] at h; exact h.2.1) a.2.2 (by simp [S] at h; /-> a : (_ : ℕ) × ℕ × ℕ;  h : a.fst < nP ∧ a.snd.1 < dim (pair a.fst 0) ∧ a.snd.2 < dim (pair a.fst 1)  ⊢ a.snd.2 < dim (pair a.fst 1) -/ exact h.2.2)
  --> ok : ∀ a ∈ S, block_at a.fst a.snd.1 a.snd.2 < nG ∧ place a.fst a.snd.1 a.snd.2 < block (block_at a.fst a.snd.1 a.snd.2) 0 ∧ listed (block_at a.fst a.snd.1 a.snd.2) (place a.fst a.snd.1 a.snd.2) 0 = a.fst ∧ listed (block_at a.fst a.snd.1 a.snd.2) (place a.fst a.snd.1 a.snd.2) 1 = a.snd.1 ∧ listed (block_at a.fst a.snd.1 a.snd.2) (place a.fst a.snd.1 a.snd.2) 2 = a.snd.2
  have same (a) (h : a ∈ S.filter (key · = key c)) : block_at a.1 a.2.1 a.2.2 = block_at c.1 c.2.1 c.2.2 := by
    have := (mem_filter.1 h).2
    --> this : key a = key c
    simp only [key, Prod.mk.injEq] at this
    --> this : pair a.fst 3 = pair c.fst 3 ∧ ↑(a.snd.1 + a.snd.2 + code (pair a.fst 2) % 4) - ↑(ell (pair a.fst 0) + ell (pair a.fst 1) + code (pair a.fst 2) / 4) = ↑(c.snd.1 + c.snd.2 + code (pair c.fst 2) % 4) - ↑(ell (pair c.fst 0) + ell (pair c.fst 1) + code (pair c.fst 2) / 4)
    unfold block_at; rw [this.1]; congr 1; /-> ⊢ a.snd.1 + a.snd.2 + code (pair a.fst 2) % 4 + 2 * nY - (ell (pair a.fst 0) + ell (pair a.fst 1) + code (pair a.fst 2) / 4) = c.snd.1 + c.snd.2 + code (pair c.fst 2) % 4 + 2 * nY - (ell (pair c.fst 0) + ell (pair c.fst 1) + code (pair c.fst 2) / 4) -/ omega
  have ok' (a) (h) := same a h ▸ ok a (mem_filter.1 h).1
  --> ok' : ∀ a ∈ {x ∈ S | key x = key c}, block_at c.fst c.snd.1 c.snd.2 < nG ∧ place a.fst a.snd.1 a.snd.2 < block (block_at c.fst c.snd.1 c.snd.2) 0 ∧ listed (block_at c.fst c.snd.1 c.snd.2) (place a.fst a.snd.1 a.snd.2) 0 = a.fst ∧ listed (block_at c.fst c.snd.1 c.snd.2) (place a.fst a.snd.1 a.snd.2) 1 = a.snd.1 ∧ listed (block_at c.fst c.snd.1 c.snd.2) (place a.fst a.snd.1 a.snd.2) 2 = a.snd.2
  have := psd_push (h9 _ (ok c hc).1) _ (fun a : Σ _ : ℕ, ℕ × ℕ => place a.1 a.2.1 a.2.2) fun a h => (ok' a h).2.1
  refine (add_nonneg (this fun a => (F a).re) (this fun a => (F a).im)).trans_eq ?_
  simp only [← sum_add_distrib, Complex.re_sum]; refine sum_congr rfl fun a ha => ?_
  --> a : (_ : ℕ) × ℕ × ℕ;  ha : a ∈ {x ∈ S | key x = key c}  ⊢ (long)
  rw [(mem_filter.1 ha).2]; refine sum_congr rfl fun b hb => ?_
  --> b : (_ : ℕ) × ℕ × ℕ;  hb : b ∈ {b ∈ S | key b = key c}  ⊢ (long)
  simp [(ok' a ha).2.2, (ok' b hb).2.2, mul_add]

end QT
end

/-! # The terms that involve a second root -/
noncomputable section
namespace QT
open Finset ComplexConjugate Numerics
variable (g : Fin number → G) (u : Fin number → ℂ) (i j : Fin number)

lemma ite_one {p : Prop} [Decidable p] : (if p then 1 else 0) = 1 ↔ p := by simp
/-- The second root's share of the sums, with an equal part of the first root's. -/
def moves (h : G) (a b : ℂ) (A : ℕ → ℕ → ℂ) : ℂ := ∑ x ∈ range nK, ∑ y ∈ range nK, ∑ z ∈ range nC, if has_move x y z = 1 then
  RW (code (kind x 1) + code (kind y 1)) a * ev (code (kind x 1) + code (kind y 1)) z (kind x 0) (kind y 0) 0 (final (find 1 x y z 0))
    (fun p => one z h b p + one z 1 a p / (number - 1)) (A (kind x 0)) (A (kind y 0)) (A 0) else 0
lemma ev_first {ι} (s : Finset ι) (r c0 c1 c2 c3 T) (F : ι → ℕ → ℂ) (F1 F2 F3) :
    ∑ j ∈ s, ev r c0 c1 c2 c3 T (F j) F1 F2 F3 = ev r c0 c1 c2 c3 T (fun p => ∑ j ∈ s, F j p) F1 F2 F3 := by
  simp only [ev, sum_comm (s := s), sum_ite_irrel, sum_const_zero, ← mul_sum, ← sum_mul]
lemma others (c p) : ∑ j ∈ univ.erase i, one c ((g i)⁻¹ * g j) (u j) p = atom g u (g i) c p - one c 1 (u i) p := by simp [atom]
lemma TV_moves : TV g u i 1 = ∑ j ∈ univ.erase i, moves ((g i)⁻¹ * g j) (u i) (u j) (atom g u (g i)) := by
  have h (c : ℂ) : ∑ _j ∈ univ.erase i, c / (number - 1) = c := by
    have : (number - 1 : ℂ) ≠ 0 := sub_ne_zero.2 (Nat.cast_ne_one.2 (by have := two_le; /-> this : 2 ≤ number  ⊢ number ≠ 1 -/ omega))
    rw [sum_erase_eq_sub (mem_univ i)]; simp; /-> ⊢ ↑number * (c / (↑number - 1)) - c / (↑number - 1) = c -/ field_simp
  simp only [moves, sum_comm (s := univ.erase i), sum_ite_irrel, sum_const_zero, ← mul_sum, ev_first, sum_add_distrib, others, h, sub_add_cancel,
    TV, show ws 1 = 1 from rfl, sum_range_one]
  rfl

def ladder (h : G) (x l p : ℕ) : ℂ := l * D (2 * l) p (col (3 * l - x % 3)) h
/-- What an integration by parts leaves by differentiating the second root's share of the sums. -/
def touch (h : G) (A : ℕ → ℕ → ℂ) (x y z w : ℕ) : ℂ :=
  ev 0 x (3 * y) (3 * z) (3 * w) (field x y z w) (D (2 * ell x) · (col x) h) (ladder h x y) (A (3 * z)) (A (3 * w)) +
  ev 0 x (3 * y) (3 * z) (3 * w) (field x y z w) (D (2 * ell x) · (col x) h) (A (3 * y)) (ladder h x z) (A (3 * w)) +
  ev 0 x (3 * y) (3 * z) (3 * w) (field x y z w) (D (2 * ell x) · (col x) h) (A (3 * y)) (A (3 * z)) (ladder h x w)
def touches (h : G) (A : ℕ → ℕ → ℂ) : ℂ :=
  ∑ x ∈ range nC, ∑ y ∈ range nY, ∑ z ∈ range nY, ∑ w ∈ range nY, if has_parts x y z w = 1 then touch h A x y z w else 0
def IsNull (f : (Fin number → G) → (Fin number → ℂ) → ℂ) : Prop := f ∈ Null number
lemma IsNull.sum {ι} {s : Finset ι} {f : ι → _} (h : ∀ k ∈ s, IsNull (f k)) : IsNull fun g u => ∑ k ∈ s, f k g u := by
  unfold IsNull; convert (Null number).sum_mem h; /-> x✝¹ : Fin number → G;  x✝ : Fin number → ℂ  ⊢ ∑ k ∈ s, f k x✝¹ x✝ = (∑ i ∈ s, f i) x✝¹ x✝ -/ simp
lemma IsNull.ite {f} {p : Prop} [Decidable p] (a : p → IsNull f) : IsNull fun g u => if p then f g u else 0 := by
  split_ifs with h; /-> h : p  ⊢ IsNull fun g u => f g u -/ exacts [a h, (Null number).zero_mem]
lemma IsNull.smul {f} (a : IsNull f) (c : ℂ) : IsNull fun g u => c * f g u := (Null number).smul_mem c a
lemma IsNull.congr {f f'} (a : IsNull f) (h : ∀ g u, f g u = f' g u) : IsNull f' := (funext₂ h : f = f') ▸ a
lemma parts_null (hij : i ≠ j) {x} (hx : x % 3 ≠ 0) (y z w) : IsNull fun g u => touch ((g i)⁻¹ * g j) (atom g u (g i)) x y z w +
    ev 0 x (3 * y) (3 * z) (3 * w) (fun a b c d => 2 * field x y z w a b c d) (one x ((g i)⁻¹ * g j) (u j))
      (atom g u (g i) (3 * y)) (atom g u (g i) (3 * z)) (atom g u (g i) (3 * w)) +
    ev 0 (3 * ell x) (3 * y) (3 * z) (3 * w) (fun a b c d => (ell x + 1 : ℕ) * field x y z w a b c d) (one (3 * ell x) ((g i)⁻¹ * g j) (u j))
      (atom g u (g i) (3 * y)) (atom g u (g i) (3 * z)) (atom g u (g i) (3 * w)) := by
  simp only [touch, ev, dim, ell3, ← sum_add_distrib, ite_add_ite, add_zero]
  refine .sum fun p0 h0 => .sum fun p1 h1 => .sum fun p2 h2 => .sum fun p3 h3 => .ite fun _ => ?_
  --> p0 : ℕ;  h0 : p0 ∈ range (2 * ell x + 1);  p1 : ℕ;  h1 : p1 ∈ range (2 * y + 1);  p2 : ℕ
  --> h2 : p2 ∈ range (2 * z + 1);  p3 : ℕ;  h3 : p3 ∈ range (2 * w + 1)
  --> x✝ : p0 + (p1 + p2 + p3 + 0 % 4) = ell x + y + z + w + 0 / 4  ⊢ (long)
  have d {l p} (h : p ∈ range (2 * l + 1)) : Der (x % 3 = 1) j (fun g => ∑ k, D (2 * l) p l ((g i)⁻¹ * g k)) fun g => ladder ((g i)⁻¹ * g j) x l p := by
    convert Der.sum fun k => Der.D (mem_range_succ_iff.1 h) (show l ≤ 2 * l by omega) (x % 3 = 1) hij k using 2 with g
    --> g : Fin number → G
    --> ⊢ ladder ((g i)⁻¹ * g j) x l p = ∑ k, if k = j then if decide (x % 3 = 1) = true then ↑l * D (2 * l) p (l - 1) ((g i)⁻¹ * g k) else ↑(2 * l - l) * D (2 * l) p (l + 1) ((g i)⁻¹ * g k) else 0
    rcases l.eq_zero_or_pos with rfl | hl
    --> h : p ∈ range (2 * 0 + 1)
    --> ⊢ ladder ((g i)⁻¹ * g j) x 0 p = ∑ k, if k = j then if decide (x % 3 = 1) = true then ↑0 * D (2 * 0) p (0 - 1) ((g i)⁻¹ * g k) else ↑(2 * 0 - 0) * D (2 * 0) p (0 + 1) ((g i)⁻¹ * g k) else 0
    · simp [ladder]
    --> hl : l > 0
    have e : ell (3 * l - x % 3) = l := by unfold ell; /-> ⊢ (3 * l - x % 3 + 2) / 3 = l -/ omega
    have := cases3 (3 * l - x % 3)
    simp only [sum_ite_eq', mem_univ, if_true, decide_eq_true_eq, ladder]; /-> ⊢ ↑l * D (2 * l) p (col (3 * l - x % 3)) ((g i)⁻¹ * g j) = if x % 3 = 1 then ↑l * D (2 * l) p (l - 1) ((g i)⁻¹ * g j) else ↑(2 * l - l) * D (2 * l) p (l + 1) ((g i)⁻¹ * g j) -/ split_ifs <;> congr 2 <;> omega
  refine (IsNull.smul ((((Der.D (mem_range_succ_iff.1 h0) (col_le x) (x % 3 = 1) hij j).mul (d h1)).mul (d h2)).mul (d h3)).null (field x y z w p0 p1 p2 p3)).congr fun g u => ?_
  --> g : Fin number → G;  u : Fin number → ℂ  ⊢ (long)
  simp only [atom, one, ell3, col3, code3, RW0, mul_one, if_true, decide_eq_true_eq]
  rcases cases3 x with h | h | h
  --> h : x % 3 = 0 ∧ code x = 0 ∧ code (bar x) = 0 ∧ col x = ell x ∧ ell (x % 3) = 0  ⊢ (long)
  · omega
  --> h : x % 3 = 1 ∧ code x = 1 ∧ code (bar x) = 4 ∧ col x = ell x + 1 ∧ ell (x % 3) = 1 ∧ 0 < ell x
  --> ⊢ (long)
  · simp only [h.1, h.2.1, h.2.2.2.1, RW]; norm_num; ring
  --> h : x % 3 = 2 ∧ code x = 4 ∧ code (bar x) = 1 ∧ col x + 1 = ell x ∧ ell (x % 3) = 1  ⊢ (long)
  · simp only [h.1, h.2.1, h.2.2.2.1, show 2 * ell x - col x = ell x + 1 by omega, RW]; norm_num; ring
lemma with_own (c c1 c2 c3) (T : ℕ → ℕ → ℕ → ℕ → ℝ) : ∑ j ∈ univ.erase i,
    ev 0 c c1 c2 c3 T (one c ((g i)⁻¹ * g j) (u j)) (atom g u (g i) c1) (atom g u (g i) c2) (atom g u (g i) c3) =
    EV g u i 0 c c1 c2 c3 T + EV g u i (code c) 0 c1 c2 c3 fun _ p1 p2 p3 => -T (col c) p1 p2 p3 / number := by
  have hr : col c + code c / 4 = ell c + code c % 4 := by have := cases3 c; omega
  rw [sum_erase_eq_sub (mem_univ i), ev_first, EV_def, RW0, one_mul, sub_eq_add_neg]; congr 1
  --> ⊢ -ev 0 c c1 c2 c3 T (one c ((g i)⁻¹ * g i) (u i)) (atom g u (g i) c1) (atom g u (g i) c2) (atom g u (g i) c3) = …
  rw [inv_mul_cancel, ev, sum_eq_single_of_mem (s := range (dim c)) (col c) (mem_range_succ_iff.2 (col_le c)) fun q hq e => by simp [one, D_one (le_of_dim hq) (col_le c), e]]
  --> ⊢ (-∑ p1 ∈ range (dim c1), ∑ p2 ∈ range (dim c2), ∑ p3 ∈ range (dim c3), if col c + (p1 + p2 + p3 + 0 % 4) = ell c + ell c1 + ell c2 + ell c3 + 0 / 4 then ↑(T (col c) p1 p2 p3) * (one c 1 (u i) (col c) * atom g u (g i) c1 p1 * atom g u (g i) c2 p2 * atom g u (g i) c3 p3) else 0) = …
  simp only [EV_def, ev, dim0, sum_range_one, mul_sum, ← sum_neg_distrib, ell0, atom0, one, D_one (col_le c) (col_le c), if_true, neg_ite, neg_zero, mul_ite, mul_zero]
  refine sum_congr rfl fun _ _ => sum_congr rfl fun _ _ => sum_congr rfl fun _ _ => if_congr (by omega) ?_ rfl
  --> x✝⁴ : x✝⁵ ∈ range (dim c1);  x✝² : x✝³ ∈ range (dim c2);  x✝ : x✝¹ ∈ range (dim c3)
  --> ⊢ -(↑(T (col c) x✝⁵ x✝³ x✝¹) * (1 * RW (code c) (u i) * atom g u (g i) c1 x✝⁵ * atom g u (g i) c2 x✝³ * atom g u (g i) c3 x✝¹)) = RW (code c) (u i) * (↑(-T (col c) x✝⁵ x✝³ x✝¹ / ↑number) * (↑number * atom g u (g i) c1 x✝⁵ * atom g u (g i) c2 x✝³ * atom g u (g i) c3 x✝¹))
  have := number_ne; push_cast; /-> this : ↑number ≠ 0  ⊢ … = RW (code c) (u i) * (-↑(T (col c) x✝⁵ x✝³ x✝¹) / ↑number * …) -/ field_simp
lemma TV_parts : IsNull fun g u => ∑ j ∈ univ.erase i, touches ((g i)⁻¹ * g j) (atom g u (g i)) + (TV g u i 4 + TV g u i 6) + (TV g u i 5 + TV g u i 7) := by
  refine (IsNull.sum (s := range nC) fun x _ => .sum (s := range nY) fun y _ => .sum (s := range nY) fun z _ => .sum (s := range nY) fun w _ =>
    .ite (p := has_parts x y z w = 1) fun h => .sum (s := univ.erase i) fun j hj => parts_null i j (ne_of_mem_erase hj).symm (ite_one.1 h).1 y z w).congr fun g u => ?_
  --> g : Fin number → G;  u : Fin number → ℂ  ⊢ (long)
  simp only [sum_add_distrib, with_own, ite_add_zero, touches, sum_comm (s := univ.erase i), sum_ite_irrel, sum_const_zero, code3]
  rfl

/-- Everything that belongs to an ordered pair of roots. -/
def both (h : G) (a b : ℂ) (A : ℕ → ℕ → ℂ) : ℂ := moves h a b A - touches h A
lemma ev_turn {r c0 c1 c2 c3} (T) {F0 F1 F2 F3 H0 H1 H2 H3 : ℕ → ℂ} (s t0 t1 t2 t3 : ℝ) (ht : t0 + t1 + t2 + t3 = 0)
    (h0 : ∀ p ≤ 2 * ell c0, H0 p = ee (2 * (p - ell c0) * s + t0) * F0 p) (h1 : ∀ p ≤ 2 * ell c1, H1 p = ee (2 * (p - ell c1) * s + t1) * F1 p)
    (h2 : ∀ p ≤ 2 * ell c2, H2 p = ee (2 * (p - ell c2) * s + t2) * F2 p) (h3 : ∀ p ≤ 2 * ell c3, H3 p = ee (2 * (p - ell c3) * s + t3) * F3 p) :
    ee (2 * ((r % 4 : ℕ) - (r / 4 : ℕ)) * s) * ev r c0 c1 c2 c3 T H0 H1 H2 H3 = ev r c0 c1 c2 c3 T F0 F1 F2 F3 := by
  simp only [ev, mul_sum, mul_ite, mul_zero]
  refine sum_congr rfl fun p0 a0 => sum_congr rfl fun p1 a1 => sum_congr rfl fun p2 a2 => sum_congr rfl fun p3 a3 => ite_congr rfl (fun e => ?_) fun _ => rfl
  --> p0 : ℕ;  a0 : p0 ∈ range (dim c0);  p1 : ℕ;  a1 : p1 ∈ range (dim c1);  p2 : ℕ
  --> a2 : p2 ∈ range (dim c2);  p3 : ℕ;  a3 : p3 ∈ range (dim c3)
  --> e : p0 + (p1 + p2 + p3 + r % 4) = ell c0 + ell c1 + ell c2 + ell c3 + r / 4
  --> ⊢ ee (2 * (↑(r % 4) - ↑(r / 4)) * s) * (↑(T p0 p1 p2 p3) * (H0 p0 * H1 p1 * H2 p2 * H3 p3)) = ↑(T p0 p1 p2 p3) * (F0 p0 * F1 p1 * F2 p2 * F3 p3)
  rw [h0 _ (le_of_dim a0), h1 _ (le_of_dim a1), h2 _ (le_of_dim a2), h3 _ (le_of_dim a3)]
  --> ⊢ ee (2 * (↑(r % 4) - ↑(r / 4)) * s) * (↑(T p0 p1 p2 p3) * (ee (2 * (↑p0 - ↑(ell c0)) * s + t0) * F0 p0 * (ee (2 * (↑p1 - ↑(ell c1)) * s + t1) * F1 p1) * (ee (2 * (↑p2 - ↑(ell c2)) * s + t2) * F2 p2) * (ee (2 * (↑p3 - ↑(ell c3)) * s + t3) * F3 p3))) = …
  have k (a b c d e : ℝ) (h : a + b + c + d + e = 0) (t x y z w) : ee a * (t * (ee b * x * (ee c * y) * (ee d * z) * (ee e * w))) = t * (x * y * z * w) := by
    have := congrArg ee h; simp only [ee_add, ee_zero] at this; /-> this : ee a * ee b * ee c * ee d * ee e = 1 -/ linear_combination t * (x * y * z * w) * this
  apply k; have := congrArg (Nat.cast : ℕ → ℝ) e; simp only [Nat.cast_add] at this; /-> this : ↑p0 + (↑p1 + ↑p2 + ↑p3 + ↑(r % 4)) = ↑(ell c0) + ↑(ell c1) + ↑(ell c2) + ↑(ell c3) + ↑(r / 4)  ⊢ 2 * (↑(r % 4) - ↑(r / 4)) * s + (2 * (↑p0 - ↑(ell c0)) * s + t0) + (2 * (↑p1 - ↑(ell c1)) * s + t1) + (2 * (↑p2 - ↑(ell c2)) * s + t2) + (2 * (↑p3 - ↑(ell c3)) * s + t3) = 0 -/ linear_combination 2 * s * this + ht
lemma RW_turn (r z s) : RW r (z * ee (2 * s)) = RW r z * ee (2 * ((r % 4 : ℕ) - (r / 4 : ℕ)) * s) := by
  rw [show 2 * (((r % 4 : ℕ) : ℝ) - (r / 4 : ℕ)) * s = (r % 4 : ℕ) * (2 * s) + (r / 4 : ℕ) * -(2 * s) by ring, ee_add, ← ee_pow, ← ee_pow]
  --> ⊢ RW r (z * ee (2 * s)) = RW r z * (ee (2 * s) ^ (r % 4) * ee (-(2 * s)) ^ (r / 4))
  simp only [RW, map_mul, ee_conj]; /-> ⊢ (z * ee (2 * s)) ^ (r % 4) * (-((starRingEnd ℂ) z * ee (-(2 * s)))) ^ (r / 4) = z ^ (r % 4) * (-(starRingEnd ℂ) z) ^ (r / 4) * … -/ ring
lemma one_turn {c p} (hp : p ≤ 2 * ell c) (s t h z) : one c (rz s * h * rz (-t)) (z * ee (2 * t)) p = ee (2 * (p - ell c) * s) * one c h z p := by
  have hr : col c + code c / 4 = ell c + code c % 4 := by have := cases3 c; omega
  have := congrArg (Nat.cast : ℕ → ℝ) hr; simp only [Nat.cast_add] at this
  --> this : ↑(col c) + ↑(code c / 4) = ↑(ell c) + ↑(code c % 4)
  rw [show 2 * ((p : ℝ) - ell c) * s = (2 * p - (2 * ell c : ℕ)) * s + (2 * col c - (2 * ell c : ℕ)) * -t + 2 * ((code c % 4 : ℕ) - (code c / 4 : ℕ)) * t by
    simp only [Nat.cast_mul, Nat.cast_ofNat]; /-> ⊢ 2 * (↑p - ↑(ell c)) * s = (2 * ↑p - 2 * ↑(ell c)) * s + (2 * ↑(col c) - 2 * ↑(ell c)) * -t + … -/ linear_combination 2 * t * this]
  --> ⊢ … = ee ((2 * ↑p - ↑(2 * ell c)) * s + (2 * ↑(col c) - ↑(2 * ell c)) * -t + 2 * (↑(code c % 4) - ↑(code c / 4)) * t) * one c h z p
  simp only [one, D_right hp (col_le c), D_left hp (col_le c), RW_turn, ee_add]; /-> ⊢ ee ((2 * ↑p - ↑(2 * ell c)) * s) * D (2 * ell c) p (col c) h * ee ((2 * ↑(col c) - ↑(2 * ell c)) * -t) * (RW (code c) z * ee (2 * (↑(code c % 4) - ↑(code c / 4)) * t)) = ee ((2 * ↑p - ↑(2 * ell c)) * s) * ee ((2 * ↑(col c) - ↑(2 * ell c)) * -t) * ee (2 * (↑(code c % 4) - ↑(code c / 4)) * t) * (D (2 * ell c) p (col c) h * RW (code c) z) -/ ring
lemma atom_turn {c p} (hp : p ≤ 2 * ell c) (γ s) : atom g u (γ * rz (-s)) c p = ee (2 * (p - ell c) * s) * atom g u γ c p := by
  simp only [atom, mul_sum, one, mul_inv_rev, rz_inv, neg_neg, mul_assoc (rz s), D_left hp (col_le c)]
  --> ⊢ ∑ k, ee ((2 * ↑p - ↑(2 * ell c)) * s) * D (2 * ell c) p (col c) (γ⁻¹ * g k) * RW (code c) (u k) = ∑ i, ee (2 * (↑p - ↑(ell c)) * s) * (D (2 * ell c) p (col c) (γ⁻¹ * g i) * RW (code c) (u i))
  refine sum_congr rfl fun k _ => ?_; push_cast; /-> k : Fin number;  x✝ : k ∈ univ  ⊢ ee ((2 * ↑p - 2 * ↑(ell c)) * s) * D (2 * ell c) p (col c) (γ⁻¹ * g k) * RW (code c) (u k) = ee (2 * (↑p - ↑(ell c)) * s) * (D (2 * ell c) p (col c) (γ⁻¹ * g k) * RW (code c) (u k)) -/ ring_nf
lemma both_turn (h a b γ s t) : both (rz s * h * rz (-t)) (a * ee (2 * s)) (b * ee (2 * t)) (atom g u (γ * rz (-s))) = both h a b (atom g u γ) := by
  have A (c p) (hp : p ≤ 2 * ell c) : atom g u (γ * rz (-s)) c p = ee (2 * (p - ell c) * s + 0) * atom g u γ c p := by rw [add_zero, atom_turn g u hp]
  refine congrArg₂ (· - ·) ?_ ?_
  --> ⊢ moves (rz s * h * rz (-t)) (a * ee (2 * s)) (b * ee (2 * t)) (atom g u (γ * rz (-s))) = moves h a b (atom g u γ)
  · refine sum_congr rfl fun x _ => sum_congr rfl fun y _ => sum_congr rfl fun z _ => if_congr .rfl ?_ rfl
    --> x : ℕ;  x✝² : x ∈ range nK;  y : ℕ;  x✝¹ : y ∈ range nK;  z : ℕ;  x✝ : z ∈ range nC  ⊢ (long)
    rw [RW_turn, mul_assoc]; congr 1
    refine ev_turn _ s 0 0 0 0 (by simp) (fun p hp => ?_) (A _) (A _) (A _)
    --> p : ℕ;  hp : p ≤ 2 * ell z
    --> ⊢ one z (rz s * h * rz (-t)) (b * ee (2 * t)) p + one z 1 (a * ee (2 * s)) p / (↑number - 1) = ee (2 * (↑p - ↑(ell z)) * s + 0) * (one z h b p + one z 1 a p / (↑number - 1))
    have := one_turn hp s s 1 a
    --> this : one z (rz s * 1 * rz (-s)) (a * ee (2 * s)) p = ee (2 * (↑p - ↑(ell z)) * s) * one z 1 a p
    rw [← rz_inv, mul_one, mul_inv_cancel] at this
    --> this : one z 1 (a * ee (2 * s)) p = ee (2 * (↑p - ↑(ell z)) * s) * one z 1 a p
    rw [this, one_turn hp, add_zero]; /-> ⊢ ee (2 * (↑p - ↑(ell z)) * s) * one z h b p + ee (2 * (↑p - ↑(ell z)) * s) * one z 1 a p / (↑number - 1) = ee (2 * (↑p - ↑(ell z)) * s) * … -/ ring
  --> ⊢ touches (rz s * h * rz (-t)) (atom g u (γ * rz (-s))) = touches h (atom g u γ)
  refine sum_congr rfl fun x _ => sum_congr rfl fun y _ => sum_congr rfl fun z _ => sum_congr rfl fun w _ => if_congr .rfl ?_ rfl
  --> x : ℕ;  x✝³ : x ∈ range nC;  y : ℕ;  x✝² : y ∈ range nY;  z : ℕ;  x✝¹ : z ∈ range nY;  w : ℕ
  --> x✝ : w ∈ range nY
  --> ⊢ touch (rz s * h * rz (-t)) (atom g u (γ * rz (-s))) x y z w = touch h (atom g u γ) x y z w
  set τ : ℝ := 2 * (col x - ell x) * t
  have B (p) (hp : p ≤ 2 * ell x) : D (2 * ell x) p (col x) (rz s * h * rz (-t)) = ee (2 * (p - ell x) * s + -τ) * D (2 * ell x) p (col x) h := by
    rw [D_right hp (col_le x), D_left hp (col_le x), mul_right_comm, ← ee_add]; congr 2; push_cast; /-> ⊢ (2 * ↑p - 2 * ↑(ell x)) * s + (2 * ↑(col x) - 2 * ↑(ell x)) * -t = 2 * (↑p - ↑(ell x)) * s + -τ -/ ring
  have L (l p) (hp : p ≤ 2 * ell (3 * l)) : ladder (rz s * h * rz (-t)) x l p = ee (2 * (p - ell (3 * l)) * s + τ) * ladder h x l p := by
    rcases l.eq_zero_or_pos with rfl | hl
    --> hp : p ≤ 2 * ell (3 * 0)
    --> ⊢ ladder (rz s * h * rz (-t)) x 0 p = ee (2 * (↑p - ↑(ell (3 * 0))) * s + τ) * ladder h x 0 p
    · simp [ladder]
    --> hl : l > 0
    have e : ell (3 * l - x % 3) = l := by unfold ell; omega
    have k : col (3 * l - x % 3) + col x = l + ell x := by have := cases3 (3 * l - x % 3); have := cases3 x; /-> this : x % 3 = 0 ∧ code x = 0 ∧ code (bar x) = 0 ∧ col x = ell x ∧ ell (x % 3) = 0 ∨ x % 3 = 1 ∧ code x = 1 ∧ code (bar x) = 4 ∧ col x = ell x + 1 ∧ ell (x % 3) = 1 ∧ 0 < ell x ∨ x % 3 = 2 ∧ code x = 4 ∧ code (bar x) = 1 ∧ col x + 1 = ell x ∧ ell (x % 3) = 1 -/ omega
    have := congrArg (Nat.cast : ℕ → ℝ) k; simp only [Nat.cast_add] at this
    --> this : ↑(col (3 * l - x % 3)) + ↑(col x) = ↑l + ↑(ell x)
    have hq := col_le (3 * l - x % 3); rw [e] at hq; rw [ell3] at hp ⊢
    --> hp : p ≤ 2 * l;  hq : col (3 * l - x % 3) ≤ 2 * l
    --> ⊢ ladder (rz s * h * rz (-t)) x l p = ee (2 * (↑p - ↑l) * s + τ) * ladder h x l p
    rw [ladder, ladder, D_right hp hq, D_left hp hq, mul_right_comm (ee _), ← ee_add, mul_left_comm]; congr 2
    --> ⊢ (2 * ↑p - ↑(2 * l)) * s + (2 * ↑(col (3 * l - x % 3)) - ↑(2 * l)) * -t = 2 * (↑p - ↑l) * s + τ
    simp only [Nat.cast_mul, Nat.cast_ofNat]; /-> ⊢ (2 * ↑p - 2 * ↑l) * s + (2 * ↑(col (3 * l - x % 3)) - 2 * ↑l) * -t = 2 * (↑p - ↑l) * s + τ -/ linear_combination -2 * t * this
  rw [touch, touch, ← ev_turn _ s _ _ _ _ (by simp) B (L y) (A _) (A _), ← ev_turn _ s _ _ _ _ (by simp) B (A _) (L z) (A _),
    ← ev_turn _ s _ _ _ _ (by simp) B (A _) (A _) (L w)]
  simp

end QT
end

/-! # The exchange terms cancel between the roots -/
noncomputable section
namespace QT
open Finset ComplexConjugate Numerics
variable (g : Fin number → G) (u : Fin number → ℂ) (i j : Fin number)

lemma cg_at_eq (m n k p q) : cg_at m n k p q = cg m n k p q := by
  rw [cg_at]
  --> ⊢ (if m < p ∨ n < q then 0 else (∑ i ∈ range (k + 1), if (i ≤ p ∧ p ≤ i + (m - k)) ∧ k - i ≤ q ∧ q ≤ k - i + (n - k) then sign (k - i) * binom k i * binom (m - k) (p - i) * binom (n - k) (q - (k - i)) else 0) / (binom m p * binom n q)) = cg m n k p q
  by_cases h : m < p ∨ n < q
  --> h : m < p ∨ n < q
  · rw [if_pos h, cg]; /-> ⊢ 0 = (∑ i ∈ range (k + 1), if … then (-1) ^ (k - i) * ↑(k.choose i) * ↑((m - k).choose (p - i)) * ↑((n - k).choose (q - (k - i))) else 0) / (↑(m.choose p) * ↑(n.choose q)) -/ rcases h with h | h <;> simp [Nat.choose_eq_zero_of_lt h]
  --> h : ¬(m < p ∨ n < q)
  · simp only [if_neg h, cg, sign_eq, binom]
lemma clebsch_eq (a b k p q) : clebsch a b k p q = cg (2 * a) (2 * b) k p q := by simp only [clebsch, cg_table, ite_self, cg_at_eq]
lemma cg_ne {m n k p q} (h : cg m n k p q ≠ 0) : k ≤ p + q ∧ p + q ≤ k + (m - k) + (n - k) := by
  obtain ⟨i, hi, e⟩ := exists_ne_zero_of_sum_ne_zero (div_ne_zero_iff.1 h).1
  --> i : ℕ;  hi : i ∈ range (k + 1)
  --> e : (if (i ≤ p ∧ p ≤ i + (m - k)) ∧ k - i ≤ q ∧ q ≤ k - i + (n - k) then (-1) ^ (k - i) * ↑(k.choose i) * ↑((m - k).choose (p - i)) * ↑((n - k).choose (q - (k - i))) else 0) ≠ 0
  have := (ite_ne_right_iff.1 e).1
  --> this : (i ≤ p ∧ p ≤ i + (m - k)) ∧ k - i ≤ q ∧ q ≤ k - i + (n - k)
  rw [mem_range] at hi; /-> hi : i < k + 1 -/ omega
lemma couple_out {m n k o} (hm : k ≤ m) (hn : k ≤ n) (ho : o + 2 * k = m + n) (A B f : ℕ → ℂ) : ∑ r ∈ range (o + 1), couple m n k A B r * f r =
    ∑ p ∈ range (m + 1), A p * ∑ q ∈ range (n + 1), B q * (cg m n k p q * f (p + q - k)) := by
  simp only [couple, sum_mul, mul_sum]; rw [sum_comm]; refine sum_congr rfl fun p _ => ?_
  --> p : ℕ;  x✝ : p ∈ range (m + 1)
  --> ⊢ ∑ x ∈ range (o + 1), ∑ i ∈ range (n + 1), (if p + i = x + k then ↑(cg m n k p i) * (A p * B i) else 0) * f x = ∑ i ∈ range (n + 1), A p * (B i * (↑(cg m n k p i) * f (p + i - k)))
  rw [sum_comm]; refine sum_congr rfl fun q _ => ?_
  --> q : ℕ;  x✝ : q ∈ range (n + 1)
  --> ⊢ ∑ x ∈ range (o + 1), (if p + q = x + k then ↑(cg m n k p q) * (A p * B q) else 0) * f x = A p * (B q * (↑(cg m n k p q) * f (p + q - k)))
  by_cases h : cg m n k p q = 0
  --> h : cg m n k p q = 0
  · simp [h]
  --> h : ¬cg m n k p q = 0
  have := cg_ne h
  --> this : k ≤ p + q ∧ p + q ≤ k + (m - k) + (n - k)
  rw [sum_eq_single_of_mem (p + q - k) (by simp; omega) fun r _ e => by rw [if_neg (by omega), zero_mul], if_pos (by omega)]; /-> ⊢ ↑(cg m n k p q) * (A p * B q) * f (p + q - k) = A p * (B q * (↑(cg m n k p q) * f (p + q - k))) -/ ring
lemma couple_zero (K) (A B : ℕ → ℂ) : couple (2 * K) (2 * K) (2 * K) A B 0 = ∑ q ∈ range (2 * K + 1), B q * (pairing K q * A (2 * K - q)) := by
  rw [couple, sum_comm]; refine sum_congr rfl fun q hq => ?_
  --> q : ℕ;  hq : q ∈ range (2 * K + 1)
  --> ⊢ (∑ x ∈ range (2 * K + 1), if x + q = 0 + 2 * K then ↑(cg (2 * K) (2 * K) (2 * K) x q) * (A x * B q) else 0) = …
  rw [mem_range] at hq
  --> hq : q < 2 * K + 1
  rw [sum_eq_single_of_mem (2 * K - q) (by simp) fun r _ e => if_neg (by omega), if_pos (by omega), pairing, cg_at_eq]; /-> ⊢ ↑(cg (2 * K) (2 * K) (2 * K) (2 * K - q) q) * (A (2 * K - q) * B q) = B q * (↑(cg (2 * K) (2 * K) (2 * K) (2 * K - q) q) * A (2 * K - q)) -/ ring
lemma one_rel (γ h c z) : Rel γ (2 * ell c) (one c h z) (one c (γ * h) z) := fun p hp => by
  --> ⊢ one c (γ * h) z p = ∑ q ∈ range (2 * ell c + 1), D (2 * ell c) p q γ * one c h z q
  simp only [one, D_mul hp (col_le c), sum_mul, mul_assoc]
lemma atom_rel (γ h c) : Rel h (2 * ell c) (atom g u (γ * h) c) (atom g u γ c) := fun p hp => by
  --> ⊢ atom g u γ c p = ∑ q ∈ range (2 * ell c + 1), D (2 * ell c) p q h * atom g u (γ * h) c q
  simp only [atom, mul_sum]; rw [sum_comm]; refine sum_congr rfl fun k _ => ?_
  --> k : Fin number;  x✝ : k ∈ univ
  --> ⊢ one c (γ⁻¹ * g k) (u k) p = ∑ x ∈ range (2 * ell c + 1), D (2 * ell c) p x h * one c ((γ * h)⁻¹ * g k) (u k) x
  rw [← one_rel _ _ _ _ p hp]; congr 1; /-> ⊢ γ⁻¹ * g k = h * ((γ * h)⁻¹ * g k) -/ group
lemma one_one {c p} (hp : p ≤ 2 * ell c) (z) : one c 1 z p = if p = col c then RW (code c) z else 0 := by simp [one, D_one hp (col_le c)]
lemma join1_eq (x y p q r) : join1 x y p q r = join1_at x y p q r := by
  simp only [join1, join1_table]; split_ifs with h
  --> h : nowner (nstart (triple x 4 + y) + ((p * dim (triple x 0) + q) * dim (triple x 2) + r)) = triple x 4 + y ∧ node (triple x 4 + y) 2 = x ∧ q < dim (triple x 0) ∧ r < dim (triple x 2)
  --> ⊢ (long)
  · simp only [h.1, h.2.1, Nat.add_sub_cancel_left, unpack h.2.2.1, unpack h.2.2.2]
  --> h : ¬(nowner (nstart (triple x 4 + y) + ((p * dim (triple x 0) + q) * dim (triple x 2) + r)) = triple x 4 + y ∧ node (triple x 4 + y) 2 = x ∧ q < dim (triple x 0) ∧ r < dim (triple x 2))
  --> ⊢ join1_at x y p q r = join1_at x y p q r
  · rfl
lemma join2_eq (x y p q r) : join2 x y p q r = join2_at x y p q r := …  -- left out, as it's much like another proof

/-- The invariant of two given tensors and three sums over all electrons. -/
def five (x m n a b : ℕ) (γ : G) (A B : ℕ → ℂ) : ℂ := couple (2 * outer x m n) (2 * outer x m n) (2 * outer x m n)
  (couple (2 * ell a) (2 * ell b) (ell a + ell b - outer x m n) A B)
  (couple (2 * Numerics.inner x n) (2 * ell (triple x 0)) m
    (couple (2 * ell (triple x 1)) (2 * ell (triple x 2)) n (atom g u γ (triple x 1)) (atom g u γ (triple x 2))) (atom g u γ (triple x 0))) 0
def Fits (x m n a b : ℕ) : Prop := ell (triple x 2) ≤ ell (triple x 1) ∧ n ≤ 2 * ell (triple x 2) ∧ m ≤ 2 * ell (triple x 0) ∧ m ≤ 2 * Numerics.inner x n ∧
  outer x m n ≤ ell a + ell b ∧ ell a ≤ outer x m n + ell b ∧ ell b ≤ outer x m n + ell a ∧
  Numerics.inner x n = ell (triple x 1) + ell (triple x 2) - n ∧ outer x m n = Numerics.inner x n + ell (triple x 0) - m
lemma five_swap {x m n a b} (h : Fits x m n a b) :
    ∑ i, five g u x m n a b (g i) (one a 1 (u i)) (atom g u (g i) b) = ∑ i, five g u x m n a b (g i) (atom g u (g i) a) (one b 1 (u i)) := by
  unfold Fits at h
  --> h : ell (triple x 2) ≤ ell (triple x 1) ∧ n ≤ 2 * ell (triple x 2) ∧ m ≤ 2 * ell (triple x 0) ∧ m ≤ 2 * Numerics.inner x n ∧ outer x m n ≤ ell a + ell b ∧ ell a ≤ outer x m n + ell b ∧ ell b ≤ outer x m n + ell a ∧ Numerics.inner x n = ell (triple x 1) + ell (triple x 2) - n ∧ outer x m n = Numerics.inner x n + ell (triple x 0) - m
  have r1 (i c) : Rel (g i) (2 * ell c) (atom g u (g i) c) (atom g u 1 c) := by simpa using atom_rel g u 1 (g i) c
  have r2 (i c) : Rel (g i) (2 * ell c) (one c 1 (u i)) (one c (g i) (u i)) := by simpa using one_rel (g i) 1 c (u i)
  have inv (i) {A A' B B'} (hA : Rel (g i) (2 * ell a) A A') (hB : Rel (g i) (2 * ell b) B B') : five g u x m n a b (g i) A B = five g u x m n a b 1 A' B' := by
    have (A B) (h : Rel (g i) 0 A B) : A 0 = B 0 := by simpa using (h 0 le_rfl).symm
    refine this _ _ (.couple (.couple hA hB ?_ ?_ ?_) (.couple (.couple (r1 _ _) (r1 _ _) ?_ ?_ ?_) (r1 _ _) ?_ ?_ ?_) ?_ ?_ ?_) <;> omega
  simp only [fun i => inv i (r2 i a) (r1 i b), fun i => inv i (r1 i a) (r2 i b)]
  --> ⊢ ∑ x_1, five g u x m n a b 1 (one a (g x_1) (u x_1)) (atom g u 1 b) = ∑ x_1, five g u x m n a b 1 (atom g u 1 a) (one b (g x_1) (u x_1))
  simp only [five, couple_zero, sum_comm (s := univ), ← mul_sum]
  refine sum_congr rfl fun q _ => ?_
  --> q : ℕ;  x✝ : q ∈ range (2 * outer x m n + 1)  ⊢ (long)
  congr 2; simp only [couple, sum_comm (s := univ), sum_ite_irrel, sum_const_zero, ← mul_sum, ← sum_mul]
  simp only [atom, inv_one, one_mul]
lemma five_eq {x m n a b} (h : Fits x m n a b) (c r) (A B : ℕ → ℂ) (e : ℕ → ℝ) (hs : ell a + ell b = ell r + ell c)
    (he : ∀ p, e p ≠ 0 → ell r + ell c ≤ col r + p + outer x m n ∧ col r + p ≤ ell r + ell c + outer x m n)
    (hN : ∀ s, couple (2 * ell a) (2 * ell b) (ell a + ell b - outer x m n) A B s =
      ∑ p ∈ range (dim c), if col r + p = s + (ell a + ell b - outer x m n) then e p * (RW (code r) (u i) * atom g u (g i) c p) else 0) :
    five g u x m n a b (g i) A B = EV g u i (code r) c (triple x 0) (triple x 1) (triple x 2) fun p0 p1 p2 p3 =>
      cg (2 * ell (triple x 1)) (2 * ell (triple x 2)) n p2 p3 *
      (cg (2 * Numerics.inner x n) (2 * ell (triple x 0)) m (Numerics.inner x n + ell (triple x 0) + (ell c + code r / 4) - (p0 + code r % 4 + p1)) p1 *
      (pairing (outer x m n) (outer x m n + (ell c + code r / 4) - (p0 + code r % 4)) * e p0)) := by
  unfold Fits at h
  --> h : ell (triple x 2) ≤ ell (triple x 1) ∧ n ≤ 2 * ell (triple x 2) ∧ m ≤ 2 * ell (triple x 0) ∧ m ≤ 2 * Numerics.inner x n ∧ outer x m n ≤ ell a + ell b ∧ ell a ≤ outer x m n + ell b ∧ ell b ≤ outer x m n + ell a ∧ Numerics.inner x n = ell (triple x 1) + ell (triple x 2) - n ∧ outer x m n = Numerics.inner x n + ell (triple x 0) - m
  have hr : col r + code r / 4 = ell r + code r % 4 := by have := cases3 r; /-> this : r % 3 = 0 ∧ code r = 0 ∧ code (bar r) = 0 ∧ col r = ell r ∧ ell (r % 3) = 0 ∨ r % 3 = 1 ∧ code r = 1 ∧ code (bar r) = 4 ∧ col r = ell r + 1 ∧ ell (r % 3) = 1 ∧ 0 < ell r ∨ r % 3 = 2 ∧ code r = 4 ∧ code (bar r) = 1 ∧ col r + 1 = ell r ∧ ell (r % 3) = 1 -/ omega
  have h1 : Numerics.inner x n + n = ell (triple x 1) + ell (triple x 2) := by omega
  have h2 : outer x m n + m = Numerics.inner x n + ell (triple x 0) := by omega
  obtain ⟨_, _, _, _, _, -⟩ := h
  --> left✝⁴ : ell (triple x 2) ≤ ell (triple x 1);  left✝³ : n ≤ 2 * ell (triple x 2)
  --> left✝² : m ≤ 2 * ell (triple x 0);  left✝¹ : m ≤ 2 * Numerics.inner x n
  --> left✝ : outer x m n ≤ ell a + ell b
  rw [five, couple_zero, couple_out (by omega) (by omega) (by omega), couple_out (by omega) (by omega) (by omega)]
  simp only [hN, EV_def, ev, mul_sum]
  simp only [sum_comm (s := range (2 * _ + 1)) (t := range (dim c))]; refine sum_congr rfl fun p0 _ => ?_
  --> p0 : ℕ;  x✝ : p0 ∈ range (dim c)  ⊢ (long)
  rw [sum_comm (s := range (dim _))]; refine sum_congr rfl fun p2 _ => ?_
  --> p2 : ℕ;  x✝ : p2 ∈ range (dim (triple x 1))  ⊢ (long)
  rw [sum_comm]; refine sum_congr rfl fun p1 _ => sum_congr rfl fun p3 _ => ?_
  --> p1 : ℕ;  x✝¹ : p1 ∈ range (dim (triple x 0));  p3 : ℕ;  x✝ : p3 ∈ range (dim (triple x 2))  ⊢ (long)
  generalize code r / 4 = dn at *; generalize code r % 4 = up at *
  --> dn up : ℕ;  hr : col r + dn = ell r + up  ⊢ (long)
  by_cases e1 : cg (2 * ell (triple x 1)) (2 * ell (triple x 2)) n p2 p3 = 0
  --> e1 : cg (2 * ell (triple x 1)) (2 * ell (triple x 2)) n p2 p3 = 0  ⊢ (long)
  · simp [e1]
  --> e1 : ¬cg (2 * ell (triple x 1)) (2 * ell (triple x 2)) n p2 p3 = 0  ⊢ (long)
  by_cases e2 : e p0 = 0
  --> e2 : e p0 = 0  ⊢ (long)
  · simp [e2]
  --> e2 : ¬e p0 = 0  ⊢ (long)
  have := (cg_ne e1).1; have := he _ e2
  --> this✝ : n ≤ p2 + p3
  --> this : ell r + ell c ≤ col r + p0 + outer x m n ∧ col r + p0 ≤ ell r + ell c + outer x m n  ⊢ (long)
  by_cases e3 : p0 + (p1 + p2 + p3 + up) = ell c + ell (triple x 0) + ell (triple x 1) + ell (triple x 2) + dn
  --> e3 : p0 + (p1 + p2 + p3 + up) = ell c + ell (triple x 0) + ell (triple x 1) + ell (triple x 2) + dn
  --> ⊢ (long)
  · rw [if_pos e3, if_pos (by omega), show Numerics.inner x n + ell (triple x 0) + (ell c + dn) - (p0 + up + p1) = p2 + p3 - n by omega,
      show outer x m n + (ell c + dn) - (p0 + up) = p2 + p3 - n + p1 - m by omega]
    push_cast; ring
  --> e3 : ¬p0 + (p1 + p2 + p3 + up) = ell c + ell (triple x 0) + ell (triple x 1) + ell (triple x 2) + dn
  --> ⊢ (long)
  rw [if_neg e3]
  by_cases e4 : cg (2 * Numerics.inner x n) (2 * ell (triple x 0)) m (p2 + p3 - n) p1 = 0
  --> e4 : cg (2 * Numerics.inner x n) (2 * ell (triple x 0)) m (p2 + p3 - n) p1 = 0  ⊢ (long)
  · simp [e4]
  --> e4 : ¬cg (2 * Numerics.inner x n) (2 * ell (triple x 0)) m (p2 + p3 - n) p1 = 0  ⊢ (long)
  have := cg_ne e4
  --> this : m ≤ p2 + p3 - n + p1 ∧ p2 + p3 - n + p1 ≤ m + (2 * Numerics.inner x n - m) + (2 * ell (triple x 0) - m)
  --> ⊢ (long)
  rw [if_neg (by omega)]; /-> ⊢ atom g u (g i) (triple x 1) p2 * (atom g u (g i) (triple x 2) p3 * (↑(cg (2 * ell (triple x 1)) (2 * ell (triple x 2)) n p2 p3) * (atom g u (g i) (triple x 0) p1 * (↑(cg (2 * Numerics.inner x n) (2 * ell (triple x 0)) m (p2 + p3 - n) p1) * (↑(pairing (outer x m n) (p2 + p3 - n + p1 - m)) * 0))))) = RW (code r) (u i) * 0 -/ simp

lemma TV_exchange (H : Facts) : ∑ i, TV g u i 2 = 0 := by
  obtain ⟨_, _, _, _, _, _, h6, _⟩ := H
  --> left✝⁵ : ∀ s < 24, ∀ i < 4, perm s i < 4 ∧ unperm s i < 4 ∧ perm s (unperm s i) = i ∧ unperm s (perm s i) = i
  --> left✝⁴ : ∀ k < 8, ∀ x < xs k, ∀ y < ys k x, ∀ z < zs k, ∀ w < ws k, present k x y z w ≠ 1 ∨ find k x y z w < nT ∧ term (find k x y z w) 0 = k ∧ term (find k x y z w) 1 = x ∧ term (find k x y z w) 2 = y ∧ term (find k x y z w) 3 = z ∧ term (find k x y z w) 4 = w
  --> left✝³ : ∀ t < nT, (term t 0 < 8 ∧ term t 1 < xs (term t 0) ∧ term t 2 < ys (term t 0) (term t 1) ∧ term t 3 < zs (term t 0) ∧ term t 4 < ws (term t 0)) ∧ present (term t 0) (term t 1) (term t 2) (term t 3) (term t 4) = 1 ∧ find (term t 0) (term t 1) (term t 2) (term t 3) (term t 4) = t
  --> left✝² : ∀ t < nT, term t 6 < nF ∧ family (term t 6) 5 ≤ t ∧ t < family (term t 6) 5 + family (term t 6) 6
  --> left✝¹ : ∀ f < nF, ∀ k < family f 6, family f 5 + k < nT ∧ term (family f 5 + k) 6 = f
  --> left✝ : ∀ t < nT, term t 5 < 24 ∧ root (term t 0) (term t 1) (term t 2) = family (term t 6) 4 ∧ ∀ i < 4, cls (term t 0) (term t 1) (term t 2) (term t 3) (term t 4) i = family (term t 6) (perm (term t 5) i)
  --> h6 : ∀ x < nE, ell (triple x 2) ≤ ell (triple x 1)
  simp only [TV]; rw [sum_comm]; refine sum_eq_zero fun x hx => ?_
  --> x : ℕ;  hx : x ∈ range (xs 2)
  --> ⊢ (∑ x_1, ∑ y ∈ range (ys 2 x), ∑ z ∈ range (zs 2), ∑ w ∈ range (ws 2), if present 2 x y z w = 1 then (val g u x_1 2 x y z w) (if 2 < 2 then final (find 2 x y z w) else stage3 2 x y z w) else 0) = 0
  have h6 := h6 x (mem_range.1 hx)
  --> h6 : ell (triple x 2) ≤ ell (triple x 1)
  have lk {y z a} := (ite_one : linked x y z a = 1 ↔ _)
  --> lk : ∀ {y z a : ℕ}, (if (nspin x y = ncls x z % 3 ∧ nspin x z = ncls x y % 3) ∧ a ≤ ell (ncls x y) + ell (ncls x z) ∧ ell (ncls x y) ≤ a + ell (ncls x z) ∧ ell (ncls x z) ≤ a + ell (ncls x y) then 1 else 0) = 1 ↔ (nspin x y = ncls x z % 3 ∧ nspin x z = ncls x y % 3) ∧ a ≤ ell (ncls x y) + ell (ncls x z) ∧ ell (ncls x y) ≤ a + ell (ncls x z) ∧ ell (ncls x z) ≤ a + ell (ncls x y)
  let ok (n m y z) := m ≤ 2 * Numerics.inner x n ∧ linked x y z (outer x m n) = 1
  have sym {n m y z} (h : ok n m y z) : ok n m z y := ⟨h.1, lk.2 (by have := lk.1 h.2; omega)⟩
  have fits {n m y z} (hn : n ∈ range (dim (triple x 2))) (hm : m ∈ range (dim (triple x 0))) (h : ok n m y z) : Fits x m n (ncls x y) (ncls x z) :=
    ⟨h6, le_of_dim hn, le_of_dim hm, h.1, (lk.1 h.2).2.1, (lk.1 h.2).2.2.1, (lk.1 h.2).2.2.2, rfl, rfl⟩
  trans ∑ i, ∑ y ∈ range (triple x 3), ∑ n ∈ range (dim (triple x 2)), ∑ m ∈ range (dim (triple x 0)), ∑ z ∈ range (triple x 3), if ok n m y z then
    flow x y z m n • five g u x m n (ncls x z) (ncls x y) (g i) (one (ncls x z) 1 (u i)) (atom g u (g i) (ncls x y)) -
    flow x z y m n • five g u x m n (ncls x y) (ncls x z) (g i) (atom g u (g i) (ncls x y)) (one (ncls x z) 1 (u i)) else 0
  --> ⊢ … = ∑ i, ∑ y ∈ range (triple x 3), ∑ n ∈ range (dim (triple x 2)), ∑ m ∈ range (dim (triple x 0)), ∑ z ∈ range (triple x 3), if ok n m y z then flow x y z m n • five g u x m n (ncls x z) (ncls x y) (g i) (one (ncls x z) 1 (u i)) (atom g u (g i) (ncls x y)) - flow x z y m n • five g u x m n (ncls x y) (ncls x z) (g i) (atom g u (g i) (ncls x y)) (one (ncls x z) 1 (u i)) else 0
  · refine sum_congr rfl fun i _ => sum_congr rfl fun y _ => ?_
    --> i : Fin number;  x✝¹ : i ∈ univ;  y : ℕ;  x✝ : y ∈ range (triple x 3)
    --> ⊢ (∑ z ∈ range (zs 2), ∑ w ∈ range (ws 2), if present 2 x y z w = 1 then (val g u i 2 x y z w) … else 0) = …
    simp only [show zs 2 = 1 from rfl, show ws 2 = 1 from rfl, sum_range_one]
    --> ⊢ (if present 2 x y 0 0 = 1 then (val g u i 2 x y 0 0) (if 2 < 2 then final (find 2 x y 0 0) else stage3 2 x y 0 0) else 0) = …
    change EV g u i (code (nspin x y)) (ncls x y) (triple x 0) (triple x 1) (triple x 2) (fun p0 p1 p2 p3 => exchange x y p0 p1 p2 p3) = _
    --> ⊢ ((EV g u i (code (nspin x y)) (ncls x y) (triple x 0) (triple x 1) (triple x 2)) fun p0 p1 p2 p3 => exchange x y p0 p1 p2 p3) = …
    simp only [exchange, join1_eq, join1_at, join2_eq, join2_at, mul_sum, EV_sum]
    refine sum_congr rfl fun n hn => sum_congr rfl fun m hm => sum_congr rfl fun z _ => ?_
    --> n : ℕ;  hn : n ∈ range (dim (triple x 2));  m : ℕ;  hm : m ∈ range (dim (triple x 0));  z : ℕ
    --> x✝ : z ∈ range (triple x 3)  ⊢ (long)
    by_cases h : ok n m y z
    swap; /-> h : ¬ok n m y z  ⊢ (long) -/ · simp only [ok] at h ⊢; simp only [h, if_false, mul_zero]; /-> h : ¬(m ≤ 2 * Numerics.inner x n ∧ linked x y z (outer x m n) = 1)  ⊢ ((EV g u i (code (nspin x y)) (ncls x y) (triple x 0) (triple x 1) (triple x 2)) fun p0 p1 p2 p3 => 0) = 0 -/ exact map_zero _
    --> h : ok n m y z  ⊢ (long)
    have l := lk.1 h.2
    --> l : (nspin x y = ncls x z % 3 ∧ nspin x z = ncls x y % 3) ∧ outer x m n ≤ ell (ncls x y) + ell (ncls x z) ∧ ell (ncls x y) ≤ outer x m n + ell (ncls x z) ∧ ell (ncls x z) ≤ outer x m n + ell (ncls x y)
    --> ⊢ (long)
    rw [if_pos h, five_eq g u i (fits hn hm (sym h)) (ncls x y) (ncls x z) _ _ (cg (2 * ell (ncls x z)) (2 * ell (ncls x y)) (ell (ncls x z) + ell (ncls x y) - outer x m n) (col (ncls x z))) rfl,
      five_eq g u i (fits hn hm h) (ncls x y) (ncls x z) _ _ (cg (2 * ell (ncls x y)) (2 * ell (ncls x z)) (ell (ncls x y) + ell (ncls x z) - outer x m n) · (col (ncls x z))) (add_comm _ _), ← map_smul, ← map_smul, ← map_sub]
    · have : code (nspin x y) = code (ncls x z) := by simp only [l.1.1, code, Nat.mod_mod]
      simp only [above, below, this, h.1, h.2, and_self, if_true, clebsch_eq]
      refine congrArg _ ?_; ext; simp only [Pi.sub_apply, Pi.smul_apply, smul_eq_mul]; ring
    --> ⊢ ∀ (p : ℕ), cg (2 * ell (ncls x y)) (2 * ell (ncls x z)) (ell (ncls x y) + ell (ncls x z) - outer x m n) p (col (ncls x z)) ≠ 0 → ell (ncls x z) + ell (ncls x y) ≤ col (ncls x z) + p + outer x m n ∧ col (ncls x z) + p ≤ ell (ncls x z) + ell (ncls x y) + outer x m n
    · intro p e; have := cg_ne e; /-> p : ℕ;  e : cg (2 * ell (ncls x y)) (2 * ell (ncls x z)) (ell (ncls x y) + ell (ncls x z) - outer x m n) p (col (ncls x z)) ≠ 0;  this : ell (ncls x y) + ell (ncls x z) - outer x m n ≤ p + col (ncls x z) ∧ p + col (ncls x z) ≤ ell (ncls x y) + ell (ncls x z) - outer x m n + (2 * ell (ncls x y) - (ell (ncls x y) + ell (ncls x z) - outer x m n)) + (2 * ell (ncls x z) - (ell (ncls x y) + ell (ncls x z) - outer x m n)) -/ omega
    · refine fun s => sum_congr rfl fun p _ => ?_
      --> s p : ℕ;  x✝ : p ∈ range (dim (ncls x y))  ⊢ (long)
      rw [sum_eq_single_of_mem _ (mem_range_succ_iff.2 (col_le _)) fun q hq e => by simp [one_one (le_of_dim hq), e]]
      simp only [one_one (col_le _), if_true, add_comm p, mul_comm (RW _ _)]
    --> ⊢ ∀ (p : ℕ), cg (2 * ell (ncls x z)) (2 * ell (ncls x y)) (ell (ncls x z) + ell (ncls x y) - outer x m n) (col (ncls x z)) p ≠ 0 → ell (ncls x z) + ell (ncls x y) ≤ col (ncls x z) + p + outer x m n ∧ col (ncls x z) + p ≤ ell (ncls x z) + ell (ncls x y) + outer x m n
    · intro p e; have := cg_ne e; /-> p : ℕ;  e : cg (2 * ell (ncls x z)) (2 * ell (ncls x y)) (ell (ncls x z) + ell (ncls x y) - outer x m n) (col (ncls x z)) p ≠ 0;  this : ell (ncls x z) + ell (ncls x y) - outer x m n ≤ col (ncls x z) + p ∧ col (ncls x z) + p ≤ ell (ncls x z) + ell (ncls x y) - outer x m n + (2 * ell (ncls x z) - (ell (ncls x z) + ell (ncls x y) - outer x m n)) + (2 * ell (ncls x y) - (ell (ncls x z) + ell (ncls x y) - outer x m n)) -/ omega
    · intro s
      --> s : ℕ  ⊢ (long)
      rw [couple, sum_eq_single_of_mem _ (mem_range_succ_iff.2 (col_le _)) fun q hq e => by simp [one_one (le_of_dim hq), e]]
      simp only [one_one (col_le _), if_true, dim]
  --> ⊢ (∑ i, ∑ y ∈ range (triple x 3), ∑ n ∈ range (dim (triple x 2)), ∑ m ∈ range (dim (triple x 0)), ∑ z ∈ range (triple x 3), if ok n m y z then flow x y z m n • five g u x m n (ncls x z) (ncls x y) (g i) (one (ncls x z) 1 (u i)) (atom g u (g i) (ncls x y)) - flow x z y m n • five g u x m n (ncls x y) (ncls x z) (g i) (atom g u (g i) (ncls x y)) (one (ncls x z) 1 (u i)) else 0) = 0
  simp only [sum_comm (s := univ), sum_comm (s := range (triple x 3)) (t := range (dim _)), sum_ite_irrel, sum_const_zero, sum_sub_distrib, ← smul_sum]
  refine sum_eq_zero fun n hn => sum_eq_zero fun m hm => ?_
  --> n : ℕ;  hn : n ∈ range (dim (triple x 2));  m : ℕ;  hm : m ∈ range (dim (triple x 0))
  --> ⊢ (∑ x_1 ∈ range (triple x 3), ∑ x_2 ∈ range (triple x 3), if ok n m x_1 x_2 then flow x x_1 x_2 m n • ∑ x_3, five g u x m n (ncls x x_2) (ncls x x_1) (g x_3) (one (ncls x x_2) 1 (u x_3)) (atom g u (g x_3) (ncls x x_1)) - flow x x_2 x_1 m n • ∑ x_3, five g u x m n (ncls x x_1) (ncls x x_2) (g x_3) (atom g u (g x_3) (ncls x x_1)) (one (ncls x x_2) 1 (u x_3)) else 0) = 0
  rw [← CharZero.neg_eq_self_iff]; conv_rhs => rw [sum_comm]
  --> ⊢ (-∑ x_1 ∈ range (triple x 3), …) = ∑ y ∈ range (triple x 3), ∑ x_1 ∈ range (triple x 3), if ok n m x_1 y then flow x x_1 y m n • ∑ x_2, five g u x m n (ncls x y) (ncls x x_1) (g x_2) (one (ncls x y) 1 (u x_2)) (atom g u (g x_2) (ncls x x_1)) - flow x y x_1 m n • ∑ x_2, five g u x m n (ncls x x_1) (ncls x y) (g x_2) (atom g u (g x_2) (ncls x x_1)) (one (ncls x y) 1 (u x_2)) else 0
  simp only [← sum_neg_distrib]; refine sum_congr rfl fun y _ => sum_congr rfl fun z _ => ?_
  --> y : ℕ;  x✝¹ : y ∈ range (triple x 3);  z : ℕ;  x✝ : z ∈ range (triple x 3)  ⊢ (long)
  by_cases h : ok n m y z
  --> h : ok n m y z  ⊢ (long)
  · rw [if_pos h, if_pos (sym h), five_swap g u (fits hn hm h), five_swap g u (fits hn hm (sym h)), neg_sub]
  --> h : ¬ok n m y z  ⊢ (long)
  · rw [if_neg h, if_neg (mt sym h), neg_zero]

end QT
end

/-! # The two-root terms are a quadratic form that is nonnegative at every distance -/
noncomputable section
namespace QT
open Finset ComplexConjugate Numerics
variable (g : Fin number → G) (u : Fin number → ℂ) (α : ℝ)

def hm (c p : ℕ) : ℝ := dd (2 * ell c) p (col c) (Real.cos (2 * α)) (Real.sin (2 * α))
def rot (l p q : ℕ) : ℝ := dd (2 * l) p q (Real.cos α) (Real.sin α)
def pushA (x y z w p1 p2 p3 : ℕ) : ℝ := if has_parts x y z w = 1 then if first 0 x (3 * y) (3 * z) (3 * w) p1 p2 p3 < dim x then
  field x y z w (first 0 x (3 * y) (3 * z) (3 * w) p1 p2 p3) p1 p2 p3 * hm α x (first 0 x (3 * y) (3 * z) (3 * w) p1 p2 p3) else 0 else 0
def contactA (x p y q : ℕ) : ℝ := ∑ b ∈ range nC, ∑ l ∈ range nY,
  (∑ r ∈ range (dim (3 * l)), (pushA α b l x y r p q + pushA α b x l y p r q + pushA α b x y l p q r) * hm α (3 * l - b % 3) r) * l
def movedA (x p y q : ℕ) : ℝ := ∑ z ∈ range nC, if has_move x y z = 1 ∧ slot x p y q z < dim z then moved x p y q z * hm α z (slot x p y q z) else 0
def kerA (x p y q : ℕ) : ℝ := movedA α x p y q + own x p y q - (if x < nL ∧ y < nL then contactA α x p y q else 0) +
  if x = 0 ∧ y = 0 then repulsion ((2 * Real.sin (2 * α)) ^ 2) / (2 * (number : ℝ) ^ 2) else 0
def lin (b i : ℕ) (c : ℕ → ℕ → ℝ) : ℝ := ∑ k ∈ range (members b i), member_weight b i k *
  ∑ p ∈ range (dim (kind (member b i k 0) 0)), rot α (ell (kind (member b i k 0) 0)) p (member b i k 1) * c (member b i k 0) p
def shiftA (b i j : ℕ) : ℝ := if i < width b 1 then 0 else
  ∑ m ∈ range nL, (shear b i j m 0 * Real.cos ((2 * m : ℕ) * α) + shear b i j m 1 * Real.sin ((2 * m : ℕ) * α))
def shr (b i : ℕ) (c : ℕ → ℝ) : ℝ := c i + if i < width b 1 then ∑ k ∈ range (width b 0), shiftA α b k i * c k else 0
def blockA (b i j : ℕ) : ℝ := shr α b j fun j => shr α b i fun i => lin α b j fun y q => lin α b i fun x p => kerA α x p y q
def triA (b i j : ℕ) : ℝ := if i < j then 0 else Numerics.sign (b / 2) * (blockA α b i j + if j < i then blockA α b j i else 0)

lemma kernel_eq (v x p y q) : Numerics.kernel v x p y q = kerA (angle v) x p y q := by
  have a : Numerics.kernel v x p y q = kernel_at v x p y q := by
    simp only [Numerics.kernel, kernel_table]; split_ifs with h
    --> h : entry (spot x p y q) 0 = x ∧ entry (spot x p y q) 1 = p ∧ entry (spot x p y q) 2 = y ∧ entry (spot x p y q) 3 = q
    --> ⊢ kernel_at v (entry (spot x p y q) 0) (entry (spot x p y q) 1) (entry (spot x p y q) 2) (entry (spot x p y q) 3) = kernel_at v x p y q
    · rw [h.1, h.2.1, h.2.2.1, h.2.2.2]
    --> h : ¬(entry (spot x p y q) 0 = x ∧ entry (spot x p y q) 1 = p ∧ entry (spot x p y q) 2 = y ∧ entry (spot x p y q) 3 = q)
    --> ⊢ kernel_at v x p y q = kernel_at v x p y q
    · rfl
  have b : contact v x p y q = contactA (angle v) x p y q := by
    refine sum_congr rfl fun b _ => sum_congr rfl fun l _ => ite_eq_iff'.2 ⟨fun _ => ?_, fun h => ?_⟩
    --> b : ℕ;  x✝² : b ∈ range nC;  l : ℕ;  x✝¹ : l ∈ range nY
    --> x✝ : has_parts b l x y = 1 ∨ has_parts b x l y = 1 ∨ has_parts b x y l = 1
    --> ⊢ (∑ r ∈ range (dim (3 * l)), if first 0 b (3 * l) (3 * x) (3 * y) r p q < dim b then pull b l r x p y q * Numerics.harmonic v b (first 0 b (3 * l) (3 * x) (3 * y) r p q) * Numerics.harmonic v (3 * l - b % 3) r else 0) * ↑l = (∑ r ∈ range (dim (3 * l)), (pushA (angle v) b l x y r p q + pushA (angle v) b x l y p r q + pushA (angle v) b x y l p q r) * hm (angle v) (3 * l - b % 3) r) * ↑l
    · refine congrArg (· * (l : ℝ)) (sum_congr rfl fun r _ => ?_)
      --> r : ℕ;  x✝ : r ∈ range (dim (3 * l))  ⊢ (if … then … else 0) = …
      have e0 : pull b l r x p y q = pull_at b l r x p y q := by
        rw [pull, pull_table]; split_ifs with h
        --> h : (l < nL ∧ b + 3 < 3 * nL) ∧ 3 * (2 * b / 3) / 2 + 1 = b ∧ flat (l * l + r) 0 = l ∧ flat (l * l + r) 1 = r ∧ flat (x * x + p) 0 = x ∧ flat (x * x + p) 1 = p ∧ flat (y * y + q) 0 = y ∧ flat (y * y + q) 1 = q
        --> ⊢ pull_at (3 * (2 * b / 3) / 2 + 1) (flat (l * l + r) 0) (flat (l * l + r) 1) (flat (x * x + p) 0) (flat (x * x + p) 1) (flat (y * y + q) 0) (flat (y * y + q) 1) = pull_at b l r x p y q
        · simp only [h.2]
        --> h : ¬((l < nL ∧ b + 3 < 3 * nL) ∧ 3 * (2 * b / 3) / 2 + 1 = b ∧ flat (l * l + r) 0 = l ∧ flat (l * l + r) 1 = r ∧ flat (x * x + p) 0 = x ∧ flat (x * x + p) 1 = p ∧ flat (y * y + q) 0 = y ∧ flat (y * y + q) 1 = q)
        --> ⊢ pull_at b l r x p y q = pull_at b l r x p y q
        · rfl
      have e1 : first 0 b (3 * x) (3 * l) (3 * y) p r q = first 0 b (3 * l) (3 * x) (3 * y) r p q := by unfold first; /-> ⊢ (if ell b + ell (3 * x) + ell (3 * l) + ell (3 * y) + 0 / 4 < p + r + q + 0 % 4 then dim b else ell b + ell (3 * x) + ell (3 * l) + ell (3 * y) + 0 / 4 - (p + r + q + 0 % 4)) = if ell b + ell (3 * l) + ell (3 * x) + ell (3 * y) + 0 / 4 < r + p + q + 0 % 4 then dim b else ell b + ell (3 * l) + ell (3 * x) + ell (3 * y) + 0 / 4 - (r + p + q + 0 % 4) -/ split_ifs <;> omega
      have e2 : first 0 b (3 * x) (3 * y) (3 * l) p q r = first 0 b (3 * l) (3 * x) (3 * y) r p q := by unfold first; /-> ⊢ (if ell b + ell (3 * x) + ell (3 * y) + ell (3 * l) + 0 / 4 < p + q + r + 0 % 4 then dim b else ell b + ell (3 * x) + ell (3 * y) + ell (3 * l) + 0 / 4 - (p + q + r + 0 % 4)) = if ell b + ell (3 * l) + ell (3 * x) + ell (3 * y) + 0 / 4 < r + p + q + 0 % 4 then dim b else ell b + ell (3 * l) + ell (3 * x) + ell (3 * y) + 0 / 4 - (r + p + q + 0 % 4) -/ split_ifs <;> omega
      have e3 : Numerics.harmonic v = hm (angle v) := rfl
      simp only [e0, pull_at, tug, pushA, e1, e2, e3]; split_ifs <;> ring
    --> b : ℕ;  x✝¹ : b ∈ range nC;  l : ℕ;  x✝ : l ∈ range nY
    --> h : ¬(has_parts b l x y = 1 ∨ has_parts b x l y = 1 ∨ has_parts b x y l = 1)
    --> ⊢ 0 = (∑ r ∈ range (dim (3 * l)), (pushA (angle v) b l x y r p q + pushA (angle v) b x l y p r q + pushA (angle v) b x y l p q r) * hm (angle v) (3 * l - b % 3) r) * ↑l
    simp only [not_or] at h; /-> h : ¬has_parts b l x y = 1 ∧ ¬has_parts b x l y = 1 ∧ ¬has_parts b x y l = 1 -/ simp [pushA, h]
  have c (z : ℕ) (h : has_move x y z = 1 ∧ slot x p y q z < dim z) : carried x p y q z = moved x p y q z := by
    simp only [carried, moved_table]; split_ifs with k
    --> k : entry (spot x p y q) 0 = x ∧ entry (spot x p y q) 1 = p ∧ entry (spot x p y q) 2 = y ∧ entry (spot x p y q) 3 = q ∧ carrier x (ell z) = z
    --> ⊢ moved_safe (entry (spot x p y q) 0) (entry (spot x p y q) 1) (entry (spot x p y q) 2) (entry (spot x p y q) 3) (carrier (entry (spot x p y q) 0) (ell z)) = moved x p y q z
    · rw [k.1, k.2.1, k.2.2.1, k.2.2.2.1, k.2.2.2.2, moved_safe, if_pos h]
    --> k : ¬(entry (spot x p y q) 0 = x ∧ entry (spot x p y q) 1 = p ∧ entry (spot x p y q) 2 = y ∧ entry (spot x p y q) 3 = q ∧ carrier x (ell z) = z)
    --> ⊢ moved x p y q z = moved x p y q z
    · rfl
  have d (z : ℕ) (t : ℝ) : (if has_move x y z = 1 ∧ slot x p y q z < dim z then carried x p y q z * t else 0) =
      if has_move x y z = 1 ∧ slot x p y q z < dim z then moved x p y q z * t else 0 := by
    split_ifs with h
    --> h : has_move x y z = 1 ∧ slot x p y q z < dim z  ⊢ carried x p y q z * t = moved x p y q z * t
    · rw [c z h]
    --> h : ¬(has_move x y z = 1 ∧ slot x p y q z < dim z)  ⊢ 0 = 0
    · rfl
  rw [a, kernel_at]; simp only [d]
  --> ⊢ (((∑ x_1 ∈ range (min nC (reach x y)), if has_move x y x_1 = 1 ∧ slot x p y q x_1 < dim x_1 then moved x p y q x_1 * Numerics.harmonic v x_1 (slot x p y q x_1) else 0) + own x p y q - if x < nL ∧ y < nL then contact v x p y q else 0) + if x = 0 ∧ y = 0 then repulsion ((2 * Real.sin (2 * angle v)) ^ 2) / (2 * ↑number ^ 2) else 0) = kerA (angle v) x p y q
  rw [b, sum_subset (range_subset_range.2 (min_le_left _ _))]; /-> ⊢ (((∑ x_1 ∈ range nC, …) + own x p y q - if x < nL ∧ y < nL then contactA (angle v) x p y q else 0) + …) = kerA (angle v) x p y q -/ rfl
  --> ⊢ ∀ x_1 ∈ range nC, x_1 ∉ range (min nC (reach x y)) → (if … then … else 0) = 0
  refine fun z h1 h2 => if_neg fun h => ?_
  --> z : ℕ;  h1 : z ∈ range nC;  h2 : z ∉ range (min nC (reach x y))
  --> h : has_move x y z = 1 ∧ slot x p y q z < dim z  ⊢ False
  have := (ite_one.1 h.1).1; rw [mem_range] at h1 h2; /-> h1 : z < nC;  h2 : ¬z < min nC (reach x y);  this : z < reach x y -/ omega
lemma triangle_eq (b i j v) : triangle b i j v = triA (angle v) b i j := by
  have a (i y q) : half v b i y q = half_at v b i y q := by
    rw [half, half_table]; split_ifs with h
    --> h : flat (kind y 5 + q) 0 = y ∧ flat (kind y 5 + q) 1 = q
    --> ⊢ half_at v b i (flat (kind y 5 + q) 0) (flat (kind y 5 + q) 1) = half_at v b i y q
    · rw [h.1, h.2]
    --> h : ¬(flat (kind y 5 + q) 0 = y ∧ flat (kind y 5 + q) 1 = q)  ⊢ half_at v b i y q = half_at v b i y q
    · rfl
  simp only [triangle, sheared2, sheared1, whole, a, half_at, kernel_eq]; rfl

lemma tr_sin : Tr 2 fun α => Real.sin (2 * α) := by simpa using Tr.sin 2
lemma tr_hm (c p) : Tr (2 * (2 * ell c)) fun α => hm α c p := Tr.dd (by simpa using Tr.cos 2) tr_sin p (col_le c)
lemma tr_repulsion : Tr (4 * nV) fun α => repulsion ((2 * Real.sin (2 * α)) ^ 2) := by
  have ht : Tr 4 fun α => 1 - (2 * Real.sin (2 * α)) ^ 2 / 2 := (Tr.const (n := 2) 1).sub (((tr_sin.smul 2).pow 2).muls _)
  have k {t} (ht : Tr 4 t) (k) : ∀ n a b, Tr (4 * n) a → Tr (4 * (n + 1)) b → Tr (4 * (n + k)) fun α => chebyshev k (t α) (a α) (b α) := by
    induction k with
    --> ⊢ ∀ (n : ℕ) (a b : ℝ → ℝ), Tr (4 * n) a → Tr (4 * (n + 1)) b → Tr (4 * (n + 0)) fun α => chebyshev 0 (t α) (a α) (b α)
    | zero => intro n a b ha _; unfold chebyshev; /-> n : ℕ;  a b : ℝ → ℝ;  ha : Tr (4 * n) a;  a✝ : Tr (4 * (n + 1)) b  ⊢ Tr (4 * (n + 0)) fun α => if 0 = 0 then a α else chebyshev (0 - 1) (t α) (b α) (2 * t α * b α - a α) -/ simpa using ha
    | succ k ih =>
      --> ih : ∀ (n : ℕ) (a b : ℝ → ℝ), Tr (4 * n) a → Tr (4 * (n + 1)) b → Tr (4 * (n + k)) fun α => chebyshev k (t α) (a α) (b α)
      --> ⊢ ∀ (n : ℕ) (a b : ℝ → ℝ), Tr (4 * n) a → Tr (4 * (n + 1)) b → Tr (4 * (n + (k + 1))) fun α => chebyshev (k + 1) (t α) (a α) (b α)
      intro n a b ha hb; unfold chebyshev
      --> n : ℕ;  a b : ℝ → ℝ;  ha : Tr (4 * n) a;  hb : Tr (4 * (n + 1)) b
      --> ⊢ Tr (4 * (n + (k + 1))) fun α => if k + 1 = 0 then a α else chebyshev (k + 1 - 1) (t α) (b α) (2 * t α * b α - a α)
      simpa using (ih (n + 1) _ _ hb (((ht.smul 2).mul hb (by omega)).sub (ha.mono (by omega)))).mono (n := 4 * (n + (k + 1))) (by omega)
  exact .sum fun j hj => ((k ht j 0 _ _ (Tr.const (n := 0) 1) ht).smul _).mono (by omega)
lemma tr_tri (H : Facts) {b i j} (hb : b < 4) (hi : i < width b 0) (hj : j < width b 0) : Tr (2 * nD) fun α => triA α b i j := by
  obtain ⟨-, -, -, -, -, -, -, -, -, -, h0, h1, -, h3, h4, -⟩ := H
  --> h0 : 0 < nL ∧ nL ≤ nK ∧ nL ≤ nY ∧ 2 * nV < nD ∧ 4 * (nL - 1) + 2 * max nV nY ≤ nD
  --> h1 : ∀ x < nC, ∀ y < nY, ∀ z < nY, ∀ w < nY, has_parts x y z w ≠ 1 ∨ 4 * (nL - 1) + 2 * (ell x + max y (max z w)) ≤ nD
  --> h3 : ∀ x < nK, ell (kind x 0) < nL ∧ (kind x 3 < nK ∧ kind (kind x 3) 3 = x ∧ kind (kind x 3) 0 = kind x 0 ∧ kind (kind x 3) 1 = kind x 2 ∧ kind (kind x 3) 2 = kind x 1) ∧ kind x 4 < nK ∧ kind (kind x 4) 0 = bar (kind x 0) ∧ kind (kind x 4) 1 = bar (kind x 1) ∧ kind (kind x 4) 2 = bar (kind x 2)
  --> h4 : ∀ b < 4, ∀ i < width b 0, 0 < members b i ∧ ∀ k < members b i, member b i k 0 < nK ∧ member b i k 1 < dim (kind (member b i k 0) 0)
  have ker (x p y q) : Tr (2 * (nD - 4 * (nL - 1))) fun α => kerA α x p y q := by
    refine .add (.sub (.add (.sum fun z hz => .ite fun _ => ((tr_hm _ _).smul _).mono ?_) (.const _)) (.ite fun h => ?_))
      (.ite fun _ => (tr_repulsion.muls _).mono (by omega))
    --> z : ℕ;  hz : z < nC;  x✝ : has_move x y z = 1 ∧ slot x p y q z < dim z
    --> ⊢ 2 * (2 * ell z) ≤ 2 * (nD - 4 * (nL - 1)) ∧ 2 * (2 * ell z) % 2 = 2 * (nD - 4 * (nL - 1)) % 2
    · unfold nC at hz; unfold ell; /-> hz : z < 3 * nY - 2  ⊢ 2 * (2 * ((z + 2) / 3)) ≤ 2 * (nD - 4 * (nL - 1)) ∧ 2 * (2 * ((z + 2) / 3)) % 2 = 2 * (nD - 4 * (nL - 1)) % 2 -/ omega
    --> h : x < nL ∧ y < nL  ⊢ Tr (2 * (nD - 4 * (nL - 1))) fun α => contactA α x p y q
    refine .sum fun b hb => .sum fun l hl => .muls (.sum fun r _ => ?_) _
    --> hb✝ : b✝ < 4;  hi : i < width b✝ 0;  hj : j < width b✝ 0;  hb : b < nC;  l : ℕ;  hl : l < nY;  r : ℕ
    --> x✝ : r < dim (3 * l)
    --> ⊢ Tr (2 * (nD - 4 * (nL - 1))) fun α => (pushA α b l x y r p q + pushA α b x l y p r q + pushA α b x y l p q r) * hm α (3 * l - b % 3) r
    have e : ell (3 * l - b % 3) = l := by unfold ell; /-> ⊢ (3 * l - b % 3 + 2) / 3 = l -/ omega
    have (y z w p1 p2 p3) (h : y < nY ∧ z < nY ∧ w < nY ∧ l ≤ max y (max z w)) :
        Tr (2 * (nD - 4 * (nL - 1))) fun α => pushA α b y z w p1 p2 p3 * hm α (3 * l - b % 3) r := by
      simp only [pushA, ite_mul, zero_mul]
      --> ⊢ Tr (2 * (nD - 4 * (nL - 1))) fun α => if has_parts b y z w = 1 then if first 0 b (3 * y) (3 * z) (3 * w) p1 p2 p3 < dim b then field b y z w (first 0 b (3 * y) (3 * z) (3 * w) p1 p2 p3) p1 p2 p3 * hm α b (first 0 b (3 * y) (3 * z) (3 * w) p1 p2 p3) * hm α (3 * l - b % 3) r else 0 else 0
      refine .ite fun k => .ite fun _ => (((tr_hm _ _).smul _).mul (tr_hm _ _) rfl).mono ?_
      --> k : has_parts b y z w = 1;  x✝ : first 0 b (3 * y) (3 * z) (3 * w) p1 p2 p3 < dim b
      --> ⊢ 2 * (2 * ell b) + 2 * (2 * ell (3 * l - b % 3)) ≤ 2 * (nD - 4 * (nL - 1)) ∧ (2 * (2 * ell b) + 2 * (2 * ell (3 * l - b % 3))) % 2 = 2 * (nD - 4 * (nL - 1)) % 2
      have := (h1 b hb y h.1 z h.2.1 w h.2.2.1).neg_resolve_left k
      --> this : 4 * (nL - 1) + 2 * (ell b + max y (max z w)) ≤ nD
      generalize max y (max z w) = m at this h; /-> m : ℕ;  this : 4 * (nL - 1) + 2 * (ell b + m) ≤ nD;  h : y < nY ∧ z < nY ∧ w < nY ∧ l ≤ m -/ omega
    simp only [add_mul]; /-> ⊢ Tr (2 * (nD - 4 * (nL - 1))) fun α => pushA α b l x y r p q * hm α (3 * l - b % 3) r + pushA α b x l y p r q * hm α (3 * l - b % 3) r + pushA α b x y l p q r * hm α (3 * l - b % 3) r -/ refine .add (.add ?_ ?_) ?_ <;> apply this <;> omega
  have L {n i} {c : ℝ → ℕ → ℕ → ℝ} (hi : i < width b 0) (h : ∀ x p, Tr n (c · x p)) : Tr (2 * (nL - 1) + n) fun α => lin α b i (c α) := by
    refine .sum fun k hk => .smul (.sum fun p _ => .mul ?_ (h _ _) rfl) _
    --> k : ℕ;  hk : k < members b i;  p : ℕ;  x✝ : p < dim (kind (member b i k 0) 0)
    --> ⊢ Tr (2 * (nL - 1)) fun α => rot α (ell (kind (member b i k 0) 0)) p (member b i k 1)
    obtain ⟨a1, a2⟩ := (h4 b hb i hi).2 k hk
    --> a1 : member b i k 0 < nK;  a2 : member b i k 1 < dim (kind (member b i k 0) 0)
    have := (h3 _ a1).1
    --> this : ell (kind (member b i k 0) 0) < nL
    exact (Tr.dd (m := 1) (by simpa using Tr.cos 1) (by simpa using Tr.sin 1) p (Nat.lt_succ_iff.1 a2)).mono (by omega)
  have S {n i} {c : ℝ → ℕ → ℝ} (hi : i < width b 0) (h : ∀ k < width b 0, Tr n (c · k)) : Tr (2 * (nL - 1) + n) fun α => shr α b i (c α) := by
    refine .add ((h i hi).mono (by omega)) (.ite fun _ => .sum fun k hk => .mul ?_ (h k hk) rfl)
    --> x✝ : i < width b 1;  k : ℕ;  hk : k < width b 0  ⊢ Tr (2 * (nL - 1)) fun α => shiftA α b k i
    unfold shiftA; split_ifs
    --> h✝ : k < width b 1  ⊢ Tr (2 * (nL - 1)) fun α => 0
    · exact .zero
    --> h✝ : ¬k < width b 1
    --> ⊢ Tr (2 * (nL - 1)) fun α => ∑ m ∈ range nL, (shear b k i m 0 * Real.cos (↑(2 * m) * α) + shear b k i m 1 * Real.sin (↑(2 * m) * α))
    · exact .sum fun m _ => (((Tr.cos _).smul _).add ((Tr.sin _).smul _)).mono (by omega)
  have B {i j} (hi : i < width b 0) (hj : j < width b 0) : Tr (2 * nD) fun α => blockA α b i j :=
    (S hj fun j hj => S hi fun i hi => L hj fun y q => L hi fun x p => ker x p y q).mono (by omega)
  unfold triA; by_cases h : i < j <;> simp only [h, if_true, if_false]
  --> h : i < j  ⊢ Tr (2 * nD) fun α => 0
  exacts [.zero, ((B hi hj).add (.ite fun _ => B hj hi)).smul _]
lemma passes (H : Facts) {f} (hf : Tr (2 * nD) f) (h : ∀ g < nM + nD, 0 ≤ ∑ v ∈ range nA, test g v * f (angle v)) : 0 ≤ f α := by
  obtain ⟨-, -, -, -, -, -, -, -, -, -, h0, -, -, -, -, -, h1, -⟩ := H
  --> h0 : 0 < nL ∧ nL ≤ nK ∧ nL ≤ nY ∧ 2 * nV < nD ∧ 4 * (nL - 1) + 2 * max nV nY ≤ nD
  --> h1 : ∀ k < nA, 0 < damping k
  refine hf.nonneg (M := nM) (by omega) window damping (fun _ => rfl) h1 (fun g hg => (h g hg).trans_eq ?_) α
  --> g : ℕ;  hg : g < nM + nD
  --> ⊢ ∑ v ∈ range nA, test g v * f (angle v) = ∑ v ∈ range (2 * nD + 1), (∑ k ∈ range (2 * nD + 1), Real.cos (2 * (↑k - ↑nD) * (Real.pi * ↑g / ↑(nM + nD)) - 2 * (↑k - ↑nD) * (Real.pi * ↑v / ↑(2 * nD + 1))) / damping k) * f (Real.pi * ↑v / ↑(2 * nD + 1))
  refine sum_congr rfl fun v _ => congrArg₂ _ (sum_congr rfl fun k _ => ?_) rfl
  --> v : ℕ;  x✝¹ : v ∈ range (2 * nD + 1);  k : ℕ;  x✝ : k ∈ range (2 * nD + 1)
  --> ⊢ test_wave g k 0 * node_wave v k 0 + test_wave g k 1 * node_wave v k 1 = …
  simp only [test_wave, node_wave, Real.cos_sub, Numerics.angle, nA, if_true, one_ne_zero, if_false]; ring
lemma below_coulomb (H : Facts) (r : ℝ) (h0 : 0 < r) (h2 : r ≤ 2) : r * repulsion (r ^ 2) ≤ 1 := by
  have ⟨_, _, _, _, _, _, _, _, _, _, a, _, _, _, _, _, _, b, _⟩ := H
  --> left✝¹⁵ : ∀ s < 24, ∀ i < 4, perm s i < 4 ∧ unperm s i < 4 ∧ perm s (unperm s i) = i ∧ unperm s (perm s i) = i
  --> left✝¹⁴ : ∀ k < 8, ∀ x < xs k, ∀ y < ys k x, ∀ z < zs k, ∀ w < ws k, present k x y z w ≠ 1 ∨ find k x y z w < nT ∧ term (find k x y z w) 0 = k ∧ term (find k x y z w) 1 = x ∧ term (find k x y z w) 2 = y ∧ term (find k x y z w) 3 = z ∧ term (find k x y z w) 4 = w
  --> left✝¹³ : ∀ t < nT, (term t 0 < 8 ∧ term t 1 < xs (term t 0) ∧ term t 2 < ys (term t 0) (term t 1) ∧ term t 3 < zs (term t 0) ∧ term t 4 < ws (term t 0)) ∧ present (term t 0) (term t 1) (term t 2) (term t 3) (term t 4) = 1 ∧ find (term t 0) (term t 1) (term t 2) (term t 3) (term t 4) = t
  --> left✝¹² : ∀ t < nT, term t 6 < nF ∧ family (term t 6) 5 ≤ t ∧ t < family (term t 6) 5 + family (term t 6) 6
  --> left✝¹¹ : ∀ f < nF, ∀ k < family f 6, family f 5 + k < nT ∧ term (family f 5 + k) 6 = f
  --> left✝¹⁰ : ∀ t < nT, term t 5 < 24 ∧ root (term t 0) (term t 1) (term t 2) = family (term t 6) 4 ∧ ∀ i < 4, cls (term t 0) (term t 1) (term t 2) (term t 3) (term t 4) i = family (term t 6) (perm (term t 5) i)
  --> left✝⁹ : ∀ x < nE, ell (triple x 2) ≤ ell (triple x 1);  left✝⁸ : ∀ f < nF, 0 < shares f
  --> left✝⁷ : ∀ x < nP, ∀ p < dim (pair x 0), ∀ q < dim (pair x 1), block_at x p q < nG ∧ place x p q < block (block_at x p q) 0 ∧ listed (block_at x p q) (place x p q) 0 = x ∧ listed (block_at x p q) (place x p q) 1 = p ∧ listed (block_at x p q) (place x p q) 2 = q
  --> left✝⁶ : ∀ b < nG, psd (block b 0) fun i j => gram (listed b i 0) (listed b i 1) (listed b i 2) (listed b j 0) (listed b j 1) (listed b j 2)
  --> a : 0 < nL ∧ nL ≤ nK ∧ nL ≤ nY ∧ 2 * nV < nD ∧ 4 * (nL - 1) + 2 * max nV nY ≤ nD
  --> left✝⁵ : ∀ x < nC, ∀ y < nY, ∀ z < nY, ∀ w < nY, has_parts x y z w ≠ 1 ∨ 4 * (nL - 1) + 2 * (ell x + max y (max z w)) ≤ nD
  --> left✝⁴ : ∀ x < nL, kind x 0 = 3 * x ∧ kind x 1 = 0 ∧ kind x 2 = 0
  --> left✝³ : ∀ x < nK, ell (kind x 0) < nL ∧ (kind x 3 < nK ∧ kind (kind x 3) 3 = x ∧ kind (kind x 3) 0 = kind x 0 ∧ kind (kind x 3) 1 = kind x 2 ∧ kind (kind x 3) 2 = kind x 1) ∧ kind x 4 < nK ∧ kind (kind x 4) 0 = bar (kind x 0) ∧ kind (kind x 4) 1 = bar (kind x 1) ∧ kind (kind x 4) 2 = bar (kind x 2)
  --> left✝² : ∀ b < 4, ∀ i < width b 0, 0 < members b i ∧ ∀ k < members b i, member b i k 0 < nK ∧ member b i k 1 < dim (kind (member b i k 0) 0)
  --> left✝¹ : ∀ x < nK, ∀ p < dim (kind x 0), ∀ y < nK, ∀ q < dim (kind y 0), ∀ b < 4, projector b x p y q = ∑ i ∈ range (width b 0), ∑ k ∈ range (members b i), if member b i k 0 = x ∧ member b i k 1 = p then member_weight b i k * projector b (member b i 0 0) (member b i 0 1) y q else 0
  --> left✝ : ∀ k < nA, 0 < damping k;  b : ∀ g < nM + nD, 0 < ∑ v ∈ range nA, test g v * slack v
  --> right✝ : (∀ g < nM + nD, ∀ b < 4, psd (width b 0) fun i j => if i < j then 0 else ∑ v ∈ range nA, test g v * triangle b i j v) ∧ True
  have := passes (Real.arcsin (r / 2) / 2) H ((Tr.const 1).sub (((tr_sin.smul 2).mul tr_repulsion rfl).mono (by omega))) fun g hg => (b g hg).le
  --> this : 0 ≤ 1 - 2 * Real.sin (2 * (Real.arcsin (r / 2) / 2)) * repulsion ((2 * Real.sin (2 * (Real.arcsin (r / 2) / 2))) ^ 2)
  simp only [mul_div_cancel₀ _ (two_ne_zero' ℝ), Real.sin_arcsin (x := r / 2) (by linarith) (by linarith)] at this
  --> this : 0 ≤ 1 - r * repulsion (r ^ 2)
  linarith
lemma block_nonneg (H : Facts) {b} (hb : b < 4) (t : ℕ → ℝ) :
    0 ≤ Numerics.sign (b / 2) * ∑ j ∈ range (width b 0), (∑ i ∈ range (width b 0), blockA α b i j * t i) * t j := by
  have ⟨_, _, _, _, _, _, _, _, _, _, _, _, _, _, _, _, _, _, h, _⟩ := H
  --> left✝¹⁷ : ∀ s < 24, ∀ i < 4, perm s i < 4 ∧ unperm s i < 4 ∧ perm s (unperm s i) = i ∧ unperm s (perm s i) = i
  --> left✝¹⁶ : ∀ k < 8, ∀ x < xs k, ∀ y < ys k x, ∀ z < zs k, ∀ w < ws k, present k x y z w ≠ 1 ∨ find k x y z w < nT ∧ term (find k x y z w) 0 = k ∧ term (find k x y z w) 1 = x ∧ term (find k x y z w) 2 = y ∧ term (find k x y z w) 3 = z ∧ term (find k x y z w) 4 = w
  --> left✝¹⁵ : ∀ t < nT, (term t 0 < 8 ∧ term t 1 < xs (term t 0) ∧ term t 2 < ys (term t 0) (term t 1) ∧ term t 3 < zs (term t 0) ∧ term t 4 < ws (term t 0)) ∧ present (term t 0) (term t 1) (term t 2) (term t 3) (term t 4) = 1 ∧ find (term t 0) (term t 1) (term t 2) (term t 3) (term t 4) = t
  --> left✝¹⁴ : ∀ t < nT, term t 6 < nF ∧ family (term t 6) 5 ≤ t ∧ t < family (term t 6) 5 + family (term t 6) 6
  --> left✝¹³ : ∀ f < nF, ∀ k < family f 6, family f 5 + k < nT ∧ term (family f 5 + k) 6 = f
  --> left✝¹² : ∀ t < nT, term t 5 < 24 ∧ root (term t 0) (term t 1) (term t 2) = family (term t 6) 4 ∧ ∀ i < 4, cls (term t 0) (term t 1) (term t 2) (term t 3) (term t 4) i = family (term t 6) (perm (term t 5) i)
  --> left✝¹¹ : ∀ x < nE, ell (triple x 2) ≤ ell (triple x 1);  left✝¹⁰ : ∀ f < nF, 0 < shares f
  --> left✝⁹ : ∀ x < nP, ∀ p < dim (pair x 0), ∀ q < dim (pair x 1), block_at x p q < nG ∧ place x p q < block (block_at x p q) 0 ∧ listed (block_at x p q) (place x p q) 0 = x ∧ listed (block_at x p q) (place x p q) 1 = p ∧ listed (block_at x p q) (place x p q) 2 = q
  --> left✝⁸ : ∀ b < nG, psd (block b 0) fun i j => gram (listed b i 0) (listed b i 1) (listed b i 2) (listed b j 0) (listed b j 1) (listed b j 2)
  --> left✝⁷ : 0 < nL ∧ nL ≤ nK ∧ nL ≤ nY ∧ 2 * nV < nD ∧ 4 * (nL - 1) + 2 * max nV nY ≤ nD
  --> left✝⁶ : ∀ x < nC, ∀ y < nY, ∀ z < nY, ∀ w < nY, has_parts x y z w ≠ 1 ∨ 4 * (nL - 1) + 2 * (ell x + max y (max z w)) ≤ nD
  --> left✝⁵ : ∀ x < nL, kind x 0 = 3 * x ∧ kind x 1 = 0 ∧ kind x 2 = 0
  --> left✝⁴ : ∀ x < nK, ell (kind x 0) < nL ∧ (kind x 3 < nK ∧ kind (kind x 3) 3 = x ∧ kind (kind x 3) 0 = kind x 0 ∧ kind (kind x 3) 1 = kind x 2 ∧ kind (kind x 3) 2 = kind x 1) ∧ kind x 4 < nK ∧ kind (kind x 4) 0 = bar (kind x 0) ∧ kind (kind x 4) 1 = bar (kind x 1) ∧ kind (kind x 4) 2 = bar (kind x 2)
  --> left✝³ : ∀ b < 4, ∀ i < width b 0, 0 < members b i ∧ ∀ k < members b i, member b i k 0 < nK ∧ member b i k 1 < dim (kind (member b i k 0) 0)
  --> left✝² : ∀ x < nK, ∀ p < dim (kind x 0), ∀ y < nK, ∀ q < dim (kind y 0), ∀ b < 4, projector b x p y q = ∑ i ∈ range (width b 0), ∑ k ∈ range (members b i), if member b i k 0 = x ∧ member b i k 1 = p then member_weight b i k * projector b (member b i 0 0) (member b i 0 1) y q else 0
  --> left✝¹ : ∀ k < nA, 0 < damping k;  left✝ : ∀ g < nM + nD, 0 < ∑ v ∈ range nA, test g v * slack v
  --> h : ∀ g < nM + nD, ∀ b < 4, psd (width b 0) fun i j => if i < j then 0 else ∑ v ∈ range nA, test g v * triangle b i j v
  --> right✝ : True
  refine (passes α H (f := fun α => ∑ i ∈ range (width b 0), ∑ j ∈ range (width b 0), t i * triA α b i j * t j)
    (.sum fun i hi => .sum fun j hj => ((tr_tri H hb hi hj).smul _).muls _) fun g hg => (h g hg b hb t).trans_eq ?_).trans_eq ?_
  --> g : ℕ;  hg : g < nM + nD
  --> ⊢ ∑ i ∈ range (width b 0), ∑ j ∈ range (width b 0), t i * (fun i j => if i < j then 0 else ∑ v ∈ range nA, test g v * triangle b i j v) i j * t j = ∑ v ∈ range nA, test g v * ∑ i ∈ range (width b 0), ∑ j ∈ range (width b 0), t i * triA (angle v) b i j * t j
  · simp only [mul_sum, sum_comm (s := range nA) (t := range (width b 0)), triangle_eq]
    --> ⊢ ∑ x ∈ range (width b 0), ∑ x_1 ∈ range (width b 0), (t x * if x < x_1 then 0 else ∑ x_2 ∈ range nA, test g x_2 * triA (angle x_2) b x x_1) * t x_1 = ∑ x ∈ range (width b 0), ∑ y ∈ range (width b 0), ∑ x_1 ∈ range nA, test g x_1 * (t x * triA (angle x_1) b x y * t y)
    refine sum_congr rfl fun i _ => sum_congr rfl fun j _ => ?_
    --> i : ℕ;  x✝¹ : i ∈ range (width b 0);  j : ℕ;  x✝ : j ∈ range (width b 0)
    --> ⊢ (t i * if i < j then 0 else ∑ x ∈ range nA, test g x * triA (angle x) b i j) * t j = ∑ x ∈ range nA, test g x * (t i * triA (angle x) b i j * t j)
    split_ifs with e
    --> e : i < j  ⊢ t i * 0 * t j = ∑ x ∈ range nA, test g x * (t i * triA (angle x) b i j * t j)
    · simp [triA, e]
    --> e : ¬i < j  ⊢ (t i * …) * t j = …
    · rw [mul_sum, sum_mul]; /-> ⊢ ∑ i_1 ∈ range nA, t i * (test g i_1 * triA (angle i_1) b i j) * t j = … -/ exact sum_congr rfl fun _ _ => by ring
  --> ⊢ ∑ i ∈ range (width b 0), ∑ j ∈ range (width b 0), t i * triA α b i j * t j = …
  have (i j : ℕ) : t i * triA α b i j * t j = (if i < j then 0 else Numerics.sign (b / 2) * (blockA α b i j * t i * t j)) +
      if j < i then Numerics.sign (b / 2) * (blockA α b j i * t j * t i) else 0 := by unfold triA; /-> ⊢ (t i * if i < j then 0 else sign (b / 2) * (blockA α b i j + if j < i then blockA α b j i else 0)) * t j = … -/ split_ifs <;> first | omega | ring
  simp only [this, sum_add_distrib]; rw [sum_comm]; /-> ⊢ ((∑ y ∈ range (width b 0), ∑ x ∈ range (width b 0), if x < y then 0 else sign (b / 2) * (blockA α b x y * t x * t y)) + ∑ x ∈ range (width b 0), ∑ x_1 ∈ range (width b 0), if x_1 < x then sign (b / 2) * (blockA α b x_1 x * t x_1 * t x) else 0) = … -/ simp only [← sum_add_distrib, ite_add_ite, zero_add, add_zero, ite_self, mul_sum, sum_mul]

/-- The two-root features. -/
def FS : Finset (Σ _ : ℕ, ℕ) := (range nK).sigma fun x => range (dim (kind x 0))
def par (x p : ℕ) : ℕ := p + ell (kind x 0) + ell (kind x 1 % 3) + ell (kind x 2 % 3)
def turned (v : ℕ → ℕ → ℝ) (a : Σ _ : ℕ, ℕ) : ℝ := ∑ q ∈ range (dim (kind a.1 0)), rot α (ell (kind a.1 0)) a.2 q * v a.1 q
def QF (v : ℕ → ℕ → ℝ) : ℝ := ∑ b ∈ FS, (∑ a ∈ FS, kerA α a.1 a.2 b.1 b.2 * turned α v a) * turned α v b
lemma QF_nonneg (H : Facts) {b} (hb : b < 4) (v : ℕ → ℕ → ℝ)
    (hv : ∀ x < nK, ∀ p < dim (kind x 0), (-1) ^ b * ((-1) ^ par x p * v (kind x 3) p) = v x p ∧
      (-1) ^ (b / 2) * ((-1) ^ par x p * v (kind x 4) (2 * ell (kind x 0) - p)) = v x p) : 0 ≤ Numerics.sign (b / 2) * QF α v := by
  have ⟨_, _, _, _, _, _, _, _, _, _, _, _, _, h3, h4, h5, _⟩ := H
  --> left✝¹² : ∀ s < 24, ∀ i < 4, perm s i < 4 ∧ unperm s i < 4 ∧ perm s (unperm s i) = i ∧ unperm s (perm s i) = i
  --> left✝¹¹ : ∀ k < 8, ∀ x < xs k, ∀ y < ys k x, ∀ z < zs k, ∀ w < ws k, present k x y z w ≠ 1 ∨ find k x y z w < nT ∧ term (find k x y z w) 0 = k ∧ term (find k x y z w) 1 = x ∧ term (find k x y z w) 2 = y ∧ term (find k x y z w) 3 = z ∧ term (find k x y z w) 4 = w
  --> left✝¹⁰ : ∀ t < nT, (term t 0 < 8 ∧ term t 1 < xs (term t 0) ∧ term t 2 < ys (term t 0) (term t 1) ∧ term t 3 < zs (term t 0) ∧ term t 4 < ws (term t 0)) ∧ present (term t 0) (term t 1) (term t 2) (term t 3) (term t 4) = 1 ∧ find (term t 0) (term t 1) (term t 2) (term t 3) (term t 4) = t
  --> left✝⁹ : ∀ t < nT, term t 6 < nF ∧ family (term t 6) 5 ≤ t ∧ t < family (term t 6) 5 + family (term t 6) 6
  --> left✝⁸ : ∀ f < nF, ∀ k < family f 6, family f 5 + k < nT ∧ term (family f 5 + k) 6 = f
  --> left✝⁷ : ∀ t < nT, term t 5 < 24 ∧ root (term t 0) (term t 1) (term t 2) = family (term t 6) 4 ∧ ∀ i < 4, cls (term t 0) (term t 1) (term t 2) (term t 3) (term t 4) i = family (term t 6) (perm (term t 5) i)
  --> left✝⁶ : ∀ x < nE, ell (triple x 2) ≤ ell (triple x 1);  left✝⁵ : ∀ f < nF, 0 < shares f
  --> left✝⁴ : ∀ x < nP, ∀ p < dim (pair x 0), ∀ q < dim (pair x 1), block_at x p q < nG ∧ place x p q < block (block_at x p q) 0 ∧ listed (block_at x p q) (place x p q) 0 = x ∧ listed (block_at x p q) (place x p q) 1 = p ∧ listed (block_at x p q) (place x p q) 2 = q
  --> left✝³ : ∀ b < nG, psd (block b 0) fun i j => gram (listed b i 0) (listed b i 1) (listed b i 2) (listed b j 0) (listed b j 1) (listed b j 2)
  --> left✝² : 0 < nL ∧ nL ≤ nK ∧ nL ≤ nY ∧ 2 * nV < nD ∧ 4 * (nL - 1) + 2 * max nV nY ≤ nD
  --> left✝¹ : ∀ x < nC, ∀ y < nY, ∀ z < nY, ∀ w < nY, has_parts x y z w ≠ 1 ∨ 4 * (nL - 1) + 2 * (ell x + max y (max z w)) ≤ nD
  --> left✝ : ∀ x < nL, kind x 0 = 3 * x ∧ kind x 1 = 0 ∧ kind x 2 = 0
  --> h3 : ∀ x < nK, ell (kind x 0) < nL ∧ (kind x 3 < nK ∧ kind (kind x 3) 3 = x ∧ kind (kind x 3) 0 = kind x 0 ∧ kind (kind x 3) 1 = kind x 2 ∧ kind (kind x 3) 2 = kind x 1) ∧ kind x 4 < nK ∧ kind (kind x 4) 0 = bar (kind x 0) ∧ kind (kind x 4) 1 = bar (kind x 1) ∧ kind (kind x 4) 2 = bar (kind x 2)
  --> h4 : ∀ b < 4, ∀ i < width b 0, 0 < members b i ∧ ∀ k < members b i, member b i k 0 < nK ∧ member b i k 1 < dim (kind (member b i k 0) 0)
  --> h5 : ∀ x < nK, ∀ p < dim (kind x 0), ∀ y < nK, ∀ q < dim (kind y 0), ∀ b < 4, projector b x p y q = ∑ i ∈ range (width b 0), ∑ k ∈ range (members b i), if member b i k 0 = x ∧ member b i k 1 = p then member_weight b i k * projector b (member b i 0 0) (member b i 0 1) y q else 0
  --> right✝ : (∀ k < nA, 0 < damping k) ∧ (∀ g < nM + nD, 0 < ∑ v ∈ range nA, test g v * slack v) ∧ (∀ g < nM + nD, ∀ b < 4, psd (width b 0) fun i j => if i < j then 0 else ∑ v ∈ range nA, test g v * triangle b i j v) ∧ True
  have pick {x p} (hx : x < nK) (hp : p < dim (kind x 0)) (f : (Σ _ : ℕ, ℕ) → ℝ) : ∑ a ∈ FS, (if x = a.1 ∧ p = a.2 then f a else 0) = f ⟨x, p⟩ := by
    simp [FS, sum_sigma, ite_and, hx, hp]
  have sw {x p} (hx : x < nK) (hp : p < dim (kind x 0)) : ∑ a ∈ FS, swapped b x p a.1 a.2 * v a.1 a.2 = 2 * v x p := by
    obtain ⟨_, ⟨a1, _, a2, _⟩, _⟩ := h3 x hx
    --> left✝¹ : ell (kind x 0) < nL
    --> right✝¹ : kind x 4 < nK ∧ kind (kind x 4) 0 = bar (kind x 0) ∧ kind (kind x 4) 1 = bar (kind x 1) ∧ kind (kind x 4) 2 = bar (kind x 2)
    --> a1 : kind x 3 < nK;  left✝ : kind (kind x 3) 3 = x;  a2 : kind (kind x 3) 0 = kind x 0
    --> right✝ : kind (kind x 3) 1 = kind x 2 ∧ kind (kind x 3) 2 = kind x 1
    simp only [swapped, add_mul, ite_mul, zero_mul, sum_add_distrib, pick hx hp, pick a1 (a2 ▸ hp), sign_eq]
    --> ⊢ 1 * v x p + (-1) ^ (b + p + ell (kind x 0) + ell (kind x 1 % 3) + ell (kind x 2 % 3)) * v (kind x 3) p = 2 * v x p
    have := (hv x hx p hp).1; unfold par at this; /-> this : (-1) ^ b * ((-1) ^ (p + ell (kind x 0) + ell (kind x 1 % 3) + ell (kind x 2 % 3)) * v (kind x 3) p) = v x p -/ linear_combination this
  have pr {x p} (hx : x < nK) (hp : p < dim (kind x 0)) : ∑ a ∈ FS, projector b x p a.1 a.2 * v a.1 a.2 = 4 * v x p := by
    obtain ⟨_, _, a1, a2, _⟩ := h3 x hx
    --> left✝¹ : ell (kind x 0) < nL
    --> left✝ : kind x 3 < nK ∧ kind (kind x 3) 3 = x ∧ kind (kind x 3) 0 = kind x 0 ∧ kind (kind x 3) 1 = kind x 2 ∧ kind (kind x 3) 2 = kind x 1
    --> a1 : kind x 4 < nK;  a2 : kind (kind x 4) 0 = bar (kind x 0)
    --> right✝ : kind (kind x 4) 1 = bar (kind x 1) ∧ kind (kind x 4) 2 = bar (kind x 2)
    simp only [projector, add_mul, mul_assoc, ← mul_sum, sum_add_distrib, sign_eq]
    --> ⊢ ∑ x_1 ∈ FS, swapped b x p x_1.fst x_1.snd * v x_1.fst x_1.snd + (-1) ^ (b / 2 + p + ell (kind x 0) + ell (kind x 1 % 3) + ell (kind x 2 % 3)) * ∑ i ∈ FS, swapped b (kind x 4) (2 * ell (kind x 0) - p) i.fst i.snd * v i.fst i.snd = 4 * v x p
    rw [sw hx hp, sw a1 (by rw [a2, dim_bar, dim]; /-> ⊢ 2 * ell (kind x 0) - p < 2 * ell (kind x 0) + 1 -/ omega)]
    --> ⊢ 2 * v x p + … * (2 * v (kind x 4) (2 * ell (kind x 0) - p)) = 4 * v x p
    have := (hv x hx p hp).2; unfold par at this; /-> this : (-1) ^ (b / 2) * ((-1) ^ (p + ell (kind x 0) + ell (kind x 1 % 3) + ell (kind x 2 % 3)) * v (kind x 4) (2 * ell (kind x 0) - p)) = v x p -/ linear_combination 2 * this
  let r i := v (member b i 0 0) (member b i 0 1)
  have ex (a) (ha : a ∈ FS) : v a.1 a.2 = ∑ i ∈ range (width b 0), ∑ k ∈ range (members b i),
      if member b i k 0 = a.1 ∧ member b i k 1 = a.2 then member_weight b i k * r i else 0 := by
    simp only [FS, mem_sigma, mem_range] at ha
    --> ha : a.fst < nK ∧ a.snd < dim (kind a.fst 0)
    apply mul_left_cancel₀ (four_ne_zero' ℝ)
    --> ⊢ 4 * v a.fst a.snd = 4 * …
    rw [← pr ha.1 ha.2, sum_congr rfl fun c hc => by simp only [FS, mem_sigma, mem_range] at hc; /-> c : (_ : ℕ) × ℕ;  hc : c.fst < nK ∧ c.snd < dim (kind c.fst 0)  ⊢ projector b a.fst a.snd c.fst c.snd * v c.fst c.snd = ?m.620 c -/ rw [h5 _ ha.1 _ ha.2 _ hc.1 _ hc.2 b hb]]
    --> ⊢ ∑ c ∈ FS, (∑ i ∈ range (width b 0), ∑ k ∈ range (members b i), if … then member_weight b i k * projector b (member b i 0 0) (member b i 0 1) c.fst c.snd else 0) * v c.fst c.snd = 4 * ∑ i ∈ range (width b 0), ∑ k ∈ range (members b i), if member b i k 0 = a.fst ∧ member b i k 1 = a.snd then member_weight b i k * r i else 0
    simp only [sum_mul, sum_comm (s := FS), ite_mul, zero_mul, sum_ite_irrel, sum_const_zero, mul_assoc, ← mul_sum]
    --> ⊢ (∑ x ∈ range (width b 0), ∑ x_1 ∈ range (members b x), if member b x x_1 0 = a.fst ∧ member b x x_1 1 = a.snd then member_weight b x x_1 * ∑ i ∈ FS, projector b (member b x 0 0) (member b x 0 1) i.fst i.snd * v i.fst i.snd else 0) = …
    rw [mul_sum]; refine sum_congr rfl fun i hi => ?_
    --> i : ℕ;  hi : i ∈ range (width b 0)
    --> ⊢ (∑ x ∈ range (members b i), if member b i x 0 = a.fst ∧ member b i x 1 = a.snd then member_weight b i x * ∑ i_1 ∈ FS, projector b (member b i 0 0) (member b i 0 1) i_1.fst i_1.snd * v i_1.fst i_1.snd else 0) = 4 * …
    obtain ⟨a0, a1⟩ := h4 b hb i (mem_range.1 hi)
    --> a0 : 0 < members b i
    --> a1 : ∀ k < members b i, member b i k 0 < nK ∧ member b i k 1 < dim (kind (member b i k 0) 0)
    simp only [pr (a1 0 a0).1 (a1 0 a0).2]; /-> ⊢ (∑ x ∈ range (members b i), if … then member_weight b i x * (4 * v (member b i 0 0) (member b i 0 1)) else 0) = … -/ simp only [mul_sum, mul_ite, mul_zero, mul_left_comm (4 : ℝ), r]
  have L (c : ℕ → ℕ → ℝ) : ∑ a ∈ FS, c a.1 a.2 * turned α v a = ∑ i ∈ range (width b 0), lin α b i c * r i := by
    trans ∑ a ∈ FS, v a.1 a.2 * ∑ p ∈ range (dim (kind a.1 0)), rot α (ell (kind a.1 0)) p a.2 * c a.1 p
    --> ⊢ … = ∑ a ∈ FS, v a.fst a.snd * ∑ p ∈ range (dim (kind a.fst 0)), rot α (ell (kind a.fst 0)) p a.snd * c a.fst p
    · simp only [FS, sum_sigma, turned, mul_sum]; refine sum_congr rfl fun x _ => ?_
      --> x : ℕ;  x✝ : x ∈ range nK
      --> ⊢ ∑ x_1 ∈ range (dim (kind x 0)), ∑ x_2 ∈ range (dim (kind x 0)), c x x_1 * (rot α (ell (kind x 0)) x_1 x_2 * v x x_2) = ∑ x_1 ∈ range (dim (kind x 0)), ∑ x_2 ∈ range (dim (kind x 0)), v x x_1 * (rot α (ell (kind x 0)) x_2 x_1 * c x x_2)
      rw [sum_comm]; /-> ⊢ ∑ y ∈ range (dim (kind x 0)), ∑ x_1 ∈ range (dim (kind x 0)), c x x_1 * (rot α (ell (kind x 0)) x_1 y * v x y) = … -/ exact sum_congr rfl fun _ _ => sum_congr rfl fun _ _ => by ring
    --> ⊢ ∑ a ∈ FS, v a.fst a.snd * ∑ p ∈ range (dim (kind a.fst 0)), rot α (ell (kind a.fst 0)) p a.snd * c a.fst p = …
    rw [sum_congr rfl fun a ha => by rw [ex a ha]]
    --> ⊢ ∑ a ∈ FS, (∑ i ∈ range (width b 0), ∑ k ∈ range (members b i), if member b i k 0 = a.fst ∧ member b i k 1 = a.snd then member_weight b i k * r i else 0) * … = …
    simp only [sum_mul, sum_comm (s := FS), ite_mul, zero_mul, lin]
    refine sum_congr rfl fun i hi => sum_congr rfl fun k hk => ?_
    --> i : ℕ;  hi : i ∈ range (width b 0);  k : ℕ;  hk : k ∈ range (members b i)
    --> ⊢ (∑ x ∈ FS, if member b i k 0 = x.fst ∧ member b i k 1 = x.snd then member_weight b i k * r i * ∑ p ∈ range (dim (kind x.fst 0)), rot α (ell (kind x.fst 0)) p x.snd * c x.fst p else 0) = (member_weight b i k * ∑ p ∈ range (dim (kind (member b i k 0) 0)), rot α (ell (kind (member b i k 0) 0)) p (member b i k 1) * c (member b i k 0) p) * r i
    obtain ⟨a1, a2⟩ := (h4 b hb i (mem_range.1 hi)).2 k (mem_range.1 hk)
    --> a1 : member b i k 0 < nK;  a2 : member b i k 1 < dim (kind (member b i k 0) 0)
    rw [pick a1 a2]; /-> ⊢ member_weight b i k * r i * ∑ p ∈ range (dim (kind ⟨member b i k 0, member b i k 1⟩.fst 0)), rot α (ell (kind ⟨member b i k 0, member b i k 1⟩.fst 0)) p ⟨member b i k 0, member b i k 1⟩.snd * c ⟨member b i k 0, member b i k 1⟩.fst p = … -/ ring
  let t i := r i - ∑ j ∈ range (width b 0), if j < width b 1 then shiftA α b i j * r j else 0
  have S (c : ℕ → ℝ) : ∑ i ∈ range (width b 0), shr α b i c * t i = ∑ i ∈ range (width b 0), c i * r i := by
    have (i : ℕ) : shr α b i c * t i = c i * t i + ∑ k ∈ range (width b 0), c k * if i < width b 1 then shiftA α b k i * r i else 0 := by
      unfold shr; split_ifs with h
      --> h : i < width b 1
      --> ⊢ (c i + ∑ k ∈ range (width b 0), shiftA α b k i * c k) * t i = c i * t i + ∑ x ∈ range (width b 0), c x * (shiftA α b x i * r i)
      · rw [show t i = r i by simp [t, shiftA, h], add_mul, sum_mul]; congr! 2; /-> a✝ : x✝ ∈ range (width b 0)  ⊢ shiftA α b x✝ i * c x✝ * r i = c x✝ * (shiftA α b x✝ i * r i) -/ ring
      --> h : ¬i < width b 1  ⊢ (c i + 0) * t i = c i * t i + ∑ x ∈ range (width b 0), c x * 0
      · simp
    simp only [this, sum_add_distrib]; rw [sum_comm]; /-> ⊢ (∑ x ∈ range (width b 0), c x * t x + ∑ y ∈ range (width b 0), ∑ x ∈ range (width b 0), c y * if x < width b 1 then shiftA α b y x * r x else 0) = ∑ i ∈ range (width b 0), c i * r i -/ simp only [← mul_sum, ← sum_add_distrib, ← mul_add, t, sub_add_cancel]
  refine (block_nonneg α H hb t).trans_eq (congrArg _ ?_)
  --> ⊢ ∑ j ∈ range (width b 0), (∑ i ∈ range (width b 0), blockA α b i j * t i) * t j = QF α v
  have flip {ι κ} (s : Finset ι) (s' : Finset κ) (m : ι → κ → ℝ) (x : ι → ℝ) (y : κ → ℝ) :
      ∑ j ∈ s', (∑ i ∈ s, m i j * x i) * y j = ∑ i ∈ s, (∑ j ∈ s', m i j * y j) * x i := by
    simp only [sum_mul]; rw [sum_comm]; /-> ⊢ ∑ y_1 ∈ s, ∑ x_1 ∈ s', m y_1 x_1 * x y_1 * y x_1 = ∑ x_1 ∈ s, ∑ i ∈ s', m x_1 i * y i * x x_1 -/ simp only [mul_right_comm]
  rw [flip]; simp only [blockA, S]; rw [flip]; simp only [S, QF, fun y q => L fun x p => kerA α x p y q]
  --> flip : ∀ {ι κ : Type} (s : Finset ι) (s' : Finset κ) (m : ι → κ → ℝ) (x : ι → ℝ) (y : κ → ℝ), …
  --> ⊢ ∑ x ∈ range (width b 0), (∑ i ∈ range (width b 0), (lin α b x fun y q => lin α b i fun x p => kerA α x p y q) * r i) * r x = ∑ x ∈ FS, (∑ i ∈ range (width b 0), (lin α b i fun x_1 p => kerA α x_1 p x.fst x.snd) * r i) * turned α v x
  rw [flip, flip _ FS]; /-> ⊢ ∑ i ∈ range (width b 0), (∑ j ∈ range (width b 0), (lin α b j …) * r j) * r i = ∑ i ∈ range (width b 0), (∑ j ∈ FS, (lin α b i fun x p => kerA α x p j.fst j.snd) * turned α v j) * r i -/ simp only [← L]

def feat (a b : ℂ) (A : ℕ → ℕ → ℂ) (x p : ℕ) : ℂ := RW (code (kind x 1)) a * RW (code (kind x 2)) b * A (kind x 0) p
def bil (K : ℕ → ℕ → ℕ → ℕ → ℝ) (V : ℕ → ℕ → ℂ) : ℂ := ∑ a ∈ FS, ∑ b ∈ FS, K a.1 a.2 b.1 b.2 * (V a.1 a.2 * V b.1 b.2)
lemma bil_eq (K V) : bil K V = ∑ x ∈ range nK, ∑ y ∈ range nK, ∑ p ∈ range (dim (kind x 0)), ∑ q ∈ range (dim (kind y 0)), K x p y q * (V x p * V y q) := by
  simp only [bil, FS, sum_sigma]; /-> ⊢ ∑ x ∈ range nK, ∑ x_1 ∈ range (dim (kind x 0)), ∑ x_2 ∈ range nK, ∑ x_3 ∈ range (dim (kind x_2 0)), ↑(K x x_1 x_2 x_3) * (V x x_1 * V x_2 x_3) = … -/ exact sum_congr rfl fun _ _ => sum_comm
lemma ev_elim (r c0 c1 c2 c3 T F0 F1 F2 F3) : ev r c0 c1 c2 c3 T F0 F1 F2 F3 = ∑ p1 ∈ range (dim c1), ∑ p2 ∈ range (dim c2), ∑ p3 ∈ range (dim c3),
    if first r c0 c1 c2 c3 p1 p2 p3 < dim c0 then T (first r c0 c1 c2 c3 p1 p2 p3) p1 p2 p3 * (F0 (first r c0 c1 c2 c3 p1 p2 p3) * F1 p1 * F2 p2 * F3 p3) else 0 := by
  rw [ev]; iterate 3 rw [sum_comm]; refine sum_congr rfl fun _ _ => ?_
  --> x✝⁴ : x✝⁵ ∈ range (dim c1);  x✝² : x✝³ ∈ range (dim c2);  x✝ : x✝¹ ∈ range (dim c3)
  --> ⊢ (∑ x ∈ range (dim c0), if x + (x✝⁵ + x✝³ + x✝¹ + r % 4) = ell c0 + ell c1 + ell c2 + ell c3 + r / 4 then ↑(T x x✝⁵ x✝³ x✝¹) * (F0 x * F1 x✝⁵ * F2 x✝³ * F3 x✝¹) else 0) = if first r c0 c1 c2 c3 x✝⁵ x✝³ x✝¹ < dim c0 then ↑(T (first r c0 c1 c2 c3 x✝⁵ x✝³ x✝¹) x✝⁵ x✝³ x✝¹) * (F0 (first r c0 c1 c2 c3 x✝⁵ x✝³ x✝¹) * F1 x✝⁵ * F2 x✝³ * F3 x✝¹) else 0
  rw [sum_congr rfl fun p hp => if_congr (first_iff (mem_range.1 hp)) rfl rfl]; /-> ⊢ (∑ p ∈ range (dim c0), if first r c0 c1 c2 c3 x✝⁵ x✝³ x✝¹ = p then ↑(T p x✝⁵ x✝³ x✝¹) * (F0 p * F1 x✝⁵ * F2 x✝³ * F3 x✝¹) else 0) = … -/ simp
lemma moves_eq (H : Facts) (a b) {A : ℕ → ℕ → ℂ} (hA : A 0 0 = number) : moves (ry (2 * α)) a b A = bil (movedA α) (feat a b A) + bil own (feat a b A) := by
  have ⟨_, _, _, _, _, _, _, _, _, _, _, _, _, h3, _⟩ := H
  --> left✝¹² : ∀ s < 24, ∀ i < 4, perm s i < 4 ∧ unperm s i < 4 ∧ perm s (unperm s i) = i ∧ unperm s (perm s i) = i
  --> left✝¹¹ : ∀ k < 8, ∀ x < xs k, ∀ y < ys k x, ∀ z < zs k, ∀ w < ws k, present k x y z w ≠ 1 ∨ find k x y z w < nT ∧ term (find k x y z w) 0 = k ∧ term (find k x y z w) 1 = x ∧ term (find k x y z w) 2 = y ∧ term (find k x y z w) 3 = z ∧ term (find k x y z w) 4 = w
  --> left✝¹⁰ : ∀ t < nT, (term t 0 < 8 ∧ term t 1 < xs (term t 0) ∧ term t 2 < ys (term t 0) (term t 1) ∧ term t 3 < zs (term t 0) ∧ term t 4 < ws (term t 0)) ∧ present (term t 0) (term t 1) (term t 2) (term t 3) (term t 4) = 1 ∧ find (term t 0) (term t 1) (term t 2) (term t 3) (term t 4) = t
  --> left✝⁹ : ∀ t < nT, term t 6 < nF ∧ family (term t 6) 5 ≤ t ∧ t < family (term t 6) 5 + family (term t 6) 6
  --> left✝⁸ : ∀ f < nF, ∀ k < family f 6, family f 5 + k < nT ∧ term (family f 5 + k) 6 = f
  --> left✝⁷ : ∀ t < nT, term t 5 < 24 ∧ root (term t 0) (term t 1) (term t 2) = family (term t 6) 4 ∧ ∀ i < 4, cls (term t 0) (term t 1) (term t 2) (term t 3) (term t 4) i = family (term t 6) (perm (term t 5) i)
  --> left✝⁶ : ∀ x < nE, ell (triple x 2) ≤ ell (triple x 1);  left✝⁵ : ∀ f < nF, 0 < shares f
  --> left✝⁴ : ∀ x < nP, ∀ p < dim (pair x 0), ∀ q < dim (pair x 1), block_at x p q < nG ∧ place x p q < block (block_at x p q) 0 ∧ listed (block_at x p q) (place x p q) 0 = x ∧ listed (block_at x p q) (place x p q) 1 = p ∧ listed (block_at x p q) (place x p q) 2 = q
  --> left✝³ : ∀ b < nG, psd (block b 0) fun i j => gram (listed b i 0) (listed b i 1) (listed b i 2) (listed b j 0) (listed b j 1) (listed b j 2)
  --> left✝² : 0 < nL ∧ nL ≤ nK ∧ nL ≤ nY ∧ 2 * nV < nD ∧ 4 * (nL - 1) + 2 * max nV nY ≤ nD
  --> left✝¹ : ∀ x < nC, ∀ y < nY, ∀ z < nY, ∀ w < nY, has_parts x y z w ≠ 1 ∨ 4 * (nL - 1) + 2 * (ell x + max y (max z w)) ≤ nD
  --> left✝ : ∀ x < nL, kind x 0 = 3 * x ∧ kind x 1 = 0 ∧ kind x 2 = 0
  --> h3 : ∀ x < nK, ell (kind x 0) < nL ∧ (kind x 3 < nK ∧ kind (kind x 3) 3 = x ∧ kind (kind x 3) 0 = kind x 0 ∧ kind (kind x 3) 1 = kind x 2 ∧ kind (kind x 3) 2 = kind x 1) ∧ kind x 4 < nK ∧ kind (kind x 4) 0 = bar (kind x 0) ∧ kind (kind x 4) 1 = bar (kind x 1) ∧ kind (kind x 4) 2 = bar (kind x 2)
  have : bil own (feat a b A) = ∑ z ∈ range nC, ∑ x ∈ range nK, ∑ y ∈ range nK, ∑ p ∈ range (dim (kind x 0)), ∑ q ∈ range (dim (kind y 0)),
      ((if has_move x y z = 1 ∧ slot x p y q z = col z then moved x p y q z else 0) / (number - 1) : ℝ) * (feat a b A (mate x z) p * feat a b A y q) := by
    rw [bil_eq, sum_congr rfl fun x _ => sum_congr rfl fun y _ => sum_congr rfl fun p hp => sum_congr rfl fun q hq => by
      --> x : ℕ;  x✝¹ : x ∈ range nK;  y : ℕ;  x✝ : y ∈ range nK;  p : ℕ;  hp : p ∈ range (dim (kind x 0))
      --> q : ℕ;  hq : q ∈ range (dim (kind y 0))
      --> ⊢ ↑(own x p y q) * (feat a b A x p * feat a b A y q) = ?m.310 x y p q
      rw [own, if_pos ⟨mem_range.1 hp, mem_range.1 hq⟩]]
    --> ⊢ ∑ x ∈ range nK, ∑ y ∈ range nK, ∑ p ∈ range (dim (kind x 0)), ∑ q ∈ range (dim (kind y 0)), ↑((∑ z ∈ range nC, if has_move (mate x z) y z = 1 ∧ slot (mate x z) p y q z = col z then moved (mate x z) p y q z else 0) / (↑number - 1)) * (feat a b A x p * feat a b A y q) = …
    simp only [sum_div, Complex.ofReal_sum, sum_mul, sum_comm (t := range nC)]; refine sum_congr rfl fun z _ => ?_
    --> z : ℕ;  x✝ : z ∈ range nC
    --> ⊢ ∑ x ∈ range nK, ∑ x_1 ∈ range nK, ∑ x_2 ∈ range (dim (kind x 0)), ∑ x_3 ∈ range (dim (kind x_1 0)), ↑((if has_move (mate x z) x_1 z = 1 ∧ slot (mate x z) x_2 x_1 x_3 z = col z then moved (mate x z) x_2 x_1 x_3 z else 0) / (↑number - 1)) * (feat a b A x x_2 * feat a b A x_1 x_3) = …
    have m (x) (h : x ∈ range nK) : mate x z ∈ range nK ∧ mate (mate x z) z = x ∧ kind (mate x z) 0 = kind x 0 := by
      have := (h3 x (mem_range.1 h)).2.1
      --> this : kind x 3 < nK ∧ kind (kind x 3) 3 = x ∧ kind (kind x 3) 0 = kind x 0 ∧ kind (kind x 3) 1 = kind x 2 ∧ kind (kind x 3) 2 = kind x 1
      unfold mate; /-> ⊢ (if z % 3 = 0 then x else kind x 3) ∈ range nK ∧ (if z % 3 = 0 then if z % 3 = 0 then x else kind x 3 else kind (if z % 3 = 0 then x else kind x 3) 3) = x ∧ kind (if z % 3 = 0 then x else kind x 3) 0 = kind x 0 -/ split_ifs <;> simp [this, mem_range.1 h]
    exact sum_nbij' (mate · z) (mate · z) (fun x h => (m x h).1) (fun x h => (m x h).1) (fun x h => (m x h).2.1) (fun x h => (m x h).2.1)
      fun x h => by simp only [(m x h).2]
  rw [this, bil_eq]; simp only [moves, movedA, Complex.ofReal_sum, sum_mul, sum_comm (t := range nC)]; simp only [← sum_add_distrib]
  refine sum_congr rfl fun z _ => sum_congr rfl fun x hx => sum_congr rfl fun y _ => ?_
  --> z : ℕ;  x✝¹ : z ∈ range nC;  x : ℕ;  hx : x ∈ range nK;  y : ℕ;  x✝ : y ∈ range nK  ⊢ (long)
  by_cases h : has_move x y z = 1
  swap; /-> h : ¬has_move x y z = 1  ⊢ (long) -/ · simp [h]
  --> h : has_move x y z = 1  ⊢ (long)
  obtain ⟨_, e1, e2, e3⟩ := ite_one.1 h
  --> left✝ : z < reach x y;  e1 : z % 3 = kind x 2;  e2 : kind y 2 = 0;  e3 : z % 3 = 0 ∨ kind x 1 = 0
  --> ⊢ (long)
  have e4 : code (kind x 2) = code z := by simp only [← e1, code, Nat.mod_mod]
  have e5 (p) : feat a b A (mate x z) p = RW (code (kind x 1)) a * RW (code z) a * A (kind x 0) p := by
    have := (h3 x (mem_range.1 hx)).2.1
    --> this : kind x 3 < nK ∧ kind (kind x 3) 3 = x ∧ kind (kind x 3) 0 = kind x 0 ∧ kind (kind x 3) 1 = kind x 2 ∧ kind (kind x 3) 2 = kind x 1
    unfold mate; split_ifs with k
    --> k : z % 3 = 0  ⊢ feat a b A x p = RW (code (kind x 1)) a * RW (code z) a * A (kind x 0) p
    · simp [feat, e4, show code z = 0 by simp [code, k]]
    --> k : ¬z % 3 = 0  ⊢ feat a b A (kind x 3) p = RW (code (kind x 1)) a * RW (code z) a * A (kind x 0) p
    · simp [feat, this, e4, e3.resolve_left k]
  simp only [h, if_true, true_and, ev_elim, dim0, sum_range_one, mul_sum, ← slot.eq_1, e5]
  refine sum_congr rfl fun p _ => sum_congr rfl fun q _ => ?_
  --> p : ℕ;  x✝¹ : p ∈ range (dim (kind x 0));  q : ℕ;  x✝ : q ∈ range (dim (kind y 0))  ⊢ (long)
  by_cases k : slot x p y q z < dim z
  --> k : slot x p y q z < dim z  ⊢ (long)
  · simp only [k, if_true, one_one (Nat.lt_succ_iff.1 k)]
    simp only [one, D_ry, hm, feat, e2, e4, code0, RW0, RW_add, moved, hA]; split_ifs <;> push_cast <;> ring
  --> k : ¬slot x p y q z < dim z  ⊢ (long)
  · have : slot x p y q z ≠ col z := by have := col_le z; unfold dim at k; /-> k : ¬slot x p y q z < 2 * ell z + 1;  this : col z ≤ 2 * ell z -/ omega
    simp [k, this]
lemma touches_eq (H : Facts) (a b A) : touches (ry (2 * α)) A = bil (fun x p y q => if x < nL ∧ y < nL then contactA α x p y q else 0) (feat a b A) := by
  obtain ⟨-, -, -, -, -, -, -, -, -, -, ⟨h0, hK, hY, -⟩, -, h2, -⟩ := H
  --> h0 : 0 < nL;  hK : nL ≤ nK;  hY : nL ≤ nY
  --> h2 : ∀ x < nL, kind x 0 = 3 * x ∧ kind x 1 = 0 ∧ kind x 2 = 0
  let S (n) : Finset (Σ _ : ℕ, ℕ) := (range n).sigma fun l => range (dim (3 * l))
  trans ∑ s ∈ S nY, ∑ t ∈ S nY, contactA α s.1 s.2 t.1 t.2 * (A (3 * s.1) s.2 * A (3 * t.1) t.2)
  --> ⊢ touches (ry (2 * α)) A = ∑ s ∈ S nY, ∑ t ∈ S nY, ↑(contactA α s.fst s.snd t.fst t.snd) * (A (3 * s.fst) s.snd * A (3 * t.fst) t.snd)
  · let P (x) (r s t : Σ _ : ℕ, ℕ) : ℂ := pushA α x r.1 s.1 t.1 r.2 s.2 t.2
    let T (x) (r s t : Σ _ : ℕ, ℕ) : ℂ := ladder (ry (2 * α)) x r.1 r.2 * (A (3 * s.1) s.2 * A (3 * t.1) t.2)
    trans ∑ x ∈ range nC, ∑ r ∈ S nY, ∑ s ∈ S nY, ∑ t ∈ S nY, (P x r s t * T x r s t + P x r s t * T x s r t + P x r s t * T x t r s)
    --> ⊢ touches (ry (2 * α)) A = ∑ x ∈ range nC, ∑ r ∈ S nY, ∑ s ∈ S nY, ∑ t ∈ S nY, (P x r s t * T x r s t + P x r s t * T x s r t + P x r s t * T x t r s)
    · simp only [S, sum_sigma, sum_comm (s := range (dim _)) (t := range nY)]
      --> ⊢ touches (ry (2 * α)) A = ∑ x ∈ range nC, ∑ x_1 ∈ range nY, ∑ x_2 ∈ range nY, ∑ y ∈ range nY, ∑ x_3 ∈ range (dim (3 * x_1)), ∑ x_4 ∈ range (dim (3 * x_2)), ∑ s ∈ range (dim (3 * y)), (P x ⟨x_1, x_3⟩ ⟨x_2, x_4⟩ ⟨y, s⟩ * T x ⟨x_1, x_3⟩ ⟨x_2, x_4⟩ ⟨y, s⟩ + P x ⟨x_1, x_3⟩ ⟨x_2, x_4⟩ ⟨y, s⟩ * T x ⟨x_2, x_4⟩ ⟨x_1, x_3⟩ ⟨y, s⟩ + P x ⟨x_1, x_3⟩ ⟨x_2, x_4⟩ ⟨y, s⟩ * T x ⟨y, s⟩ ⟨x_1, x_3⟩ ⟨x_2, x_4⟩)
      iterate 4 refine sum_congr rfl fun _ _ => ?_
      --> x✝⁷ : ℕ;  x✝⁶ : x✝⁷ ∈ range nC;  x✝⁵ : ℕ;  x✝⁴ : x✝⁵ ∈ range nY;  x✝³ : ℕ;  x✝² : x✝³ ∈ range nY
      --> x✝¹ : ℕ;  x✝ : x✝¹ ∈ range nY
      --> ⊢ (if has_parts x✝⁷ x✝⁵ x✝³ x✝¹ = 1 then touch (ry (2 * α)) A x✝⁷ x✝⁵ x✝³ x✝¹ else 0) = ∑ x ∈ range (dim (3 * x✝⁵)), ∑ x_1 ∈ range (dim (3 * x✝³)), ∑ s ∈ range (dim (3 * x✝¹)), (P x✝⁷ ⟨x✝⁵, x⟩ ⟨x✝³, x_1⟩ ⟨x✝¹, s⟩ * T x✝⁷ ⟨x✝⁵, x⟩ ⟨x✝³, x_1⟩ ⟨x✝¹, s⟩ + P x✝⁷ ⟨x✝⁵, x⟩ ⟨x✝³, x_1⟩ ⟨x✝¹, s⟩ * T x✝⁷ ⟨x✝³, x_1⟩ ⟨x✝⁵, x⟩ ⟨x✝¹, s⟩ + P x✝⁷ ⟨x✝⁵, x⟩ ⟨x✝³, x_1⟩ ⟨x✝¹, s⟩ * T x✝⁷ ⟨x✝¹, s⟩ ⟨x✝⁵, x⟩ ⟨x✝³, x_1⟩)
      simp only [P, T, pushA, touch, ev_elim, ← sum_add_distrib, D_ry, hm]; split_ifs
      --> h✝ : has_parts x✝⁷ x✝⁵ x✝³ x✝¹ = 1  ⊢ (long)
      · iterate 3 refine sum_congr rfl fun _ _ => ?_
        --> x✝¹² : x✝¹³ ∈ range nC;  x✝¹⁰ : x✝¹¹ ∈ range nY;  x✝⁸ : x✝⁹ ∈ range nY;  x✝⁶ : x✝⁷ ∈ range nY
        --> h✝ : has_parts x✝¹³ x✝¹¹ x✝⁹ x✝⁷ = 1;  x✝⁴ : x✝⁵ ∈ range (dim (3 * x✝¹¹))
        --> x✝² : x✝³ ∈ range (dim (3 * x✝⁹));  x✝ : x✝¹ ∈ range (dim (3 * x✝⁷))  ⊢ (long)
        split_ifs <;> simp only [Complex.ofReal_mul, Complex.ofReal_zero] <;> ring
      --> h✝ : ¬has_parts x✝⁷ x✝⁵ x✝³ x✝¹ = 1
      --> ⊢ 0 = ∑ x ∈ range (dim (3 * x✝⁵)), ∑ x_1 ∈ range (dim (3 * x✝³)), ∑ x_2 ∈ range (dim (3 * x✝¹)), (↑0 * (ladder (ry (2 * α)) x✝⁷ x✝⁵ x * (A (3 * x✝³) x_1 * A (3 * x✝¹) x_2)) + ↑0 * (ladder (ry (2 * α)) x✝⁷ x✝³ x_1 * (A (3 * x✝⁵) x * A (3 * x✝¹) x_2)) + ↑0 * (ladder (ry (2 * α)) x✝⁷ x✝¹ x_2 * (A (3 * x✝⁵) x * A (3 * x✝³) x_1)))
      · simp
    --> ⊢ ∑ x ∈ range nC, ∑ r ∈ S nY, ∑ s ∈ S nY, ∑ t ∈ S nY, (P x r s t * T x r s t + P x r s t * T x s r t + P x r s t * T x t r s) = …
    trans ∑ x ∈ range nC, ∑ s ∈ S nY, ∑ t ∈ S nY, ∑ r ∈ S nY, (P x r s t * T x r s t + P x s r t * T x r s t + P x s t r * T x r s t)
    --> ⊢ … = ∑ x ∈ range nC, ∑ s ∈ S nY, ∑ t ∈ S nY, ∑ r ∈ S nY, (P x r s t * T x r s t + P x s r t * T x r s t + P x s t r * T x r s t)
    · refine sum_congr rfl fun x _ => ?_
      --> x : ℕ;  x✝ : x ∈ range nC
      --> ⊢ ∑ r ∈ S nY, ∑ s ∈ S nY, ∑ t ∈ S nY, (P x r s t * T x r s t + P x r s t * T x s r t + P x r s t * T x t r s) = ∑ s ∈ S nY, ∑ t ∈ S nY, ∑ r ∈ S nY, (P x r s t * T x r s t + P x s r t * T x r s t + P x s t r * T x r s t)
      simp only [sum_add_distrib]; congr 2
      --> ⊢ ∑ x_1 ∈ S nY, ∑ x_2 ∈ S nY, ∑ x_3 ∈ S nY, P x x_1 x_2 x_3 * T x x_1 x_2 x_3 = ∑ x_1 ∈ S nY, ∑ x_2 ∈ S nY, ∑ x_3 ∈ S nY, P x x_3 x_1 x_2 * T x x_3 x_1 x_2
      exacts [sum_comm.trans (sum_congr rfl fun _ _ => sum_comm), sum_congr rfl fun _ _ => sum_comm]
    --> ⊢ ∑ x ∈ range nC, ∑ s ∈ S nY, ∑ t ∈ S nY, ∑ r ∈ S nY, (P x r s t * T x r s t + P x s r t * T x r s t + P x s t r * T x r s t) = …
    rw [sum_comm]; refine sum_congr rfl fun s _ => ?_
    --> s : (_ : ℕ) × ℕ;  x✝ : s ∈ S nY  ⊢ ∑ x ∈ range nC, … = …
    rw [sum_comm]; refine sum_congr rfl fun t _ => ?_
    --> t : (_ : ℕ) × ℕ;  x✝ : t ∈ S nY  ⊢ ∑ x ∈ range nC, … = …
    simp only [contactA, Complex.ofReal_sum, sum_mul, S, sum_sigma]
    --> ⊢ ∑ x ∈ range nC, ∑ a ∈ range nY, ∑ s_1 ∈ range (dim (3 * a)), (P x ⟨a, s_1⟩ s t * T x ⟨a, s_1⟩ s t + P x s ⟨a, s_1⟩ t * T x ⟨a, s_1⟩ s t + P x s t ⟨a, s_1⟩ * T x ⟨a, s_1⟩ s t) = ∑ x ∈ range nC, ∑ x_1 ∈ range nY, ∑ i ∈ range (dim (3 * x_1)), ↑((pushA α x x_1 s.fst t.fst i s.snd t.snd + pushA α x s.fst x_1 t.fst s.snd i t.snd + pushA α x s.fst t.fst x_1 s.snd t.snd i) * hm α (3 * x_1 - x % 3) i * ↑x_1) * …
    refine sum_congr rfl fun x _ => sum_congr rfl fun l _ => sum_congr rfl fun r _ => ?_
    --> x : ℕ;  x✝² : x ∈ range nC;  l : ℕ;  x✝¹ : l ∈ range nY;  r : ℕ;  x✝ : r ∈ range (dim (3 * l))
    --> ⊢ P x ⟨l, r⟩ s t * T x ⟨l, r⟩ s t + P x s ⟨l, r⟩ t * T x ⟨l, r⟩ s t + P x s t ⟨l, r⟩ * T x ⟨l, r⟩ s t = ↑((pushA α x l s.fst t.fst r s.snd t.snd + pushA α x s.fst l t.fst s.snd r t.snd + pushA α x s.fst t.fst l s.snd t.snd r) * hm α (3 * l - x % 3) r * ↑l) * …
    simp only [P, T, ladder, D_ry, hm, show ell (3 * l - x % 3) = l by unfold ell; omega, Complex.ofReal_mul, Complex.ofReal_add, Complex.ofReal_natCast]; ring
  --> ⊢ ∑ s ∈ S nY, ∑ t ∈ S nY, ↑(contactA α s.fst s.snd t.fst t.snd) * (A (3 * s.fst) s.snd * A (3 * t.fst) t.snd) = …
  have z (x p y q) (h : ¬(x < nL ∧ y < nL)) : contactA α x p y q = 0 := sum_eq_zero fun b _ => sum_eq_zero fun l _ => by
    --> x p y q : ℕ;  h : ¬(x < nL ∧ y < nL);  b : ℕ;  x✝¹ : b ∈ range nC;  l : ℕ;  x✝ : l ∈ range nY
    --> ⊢ (∑ r ∈ range (dim (3 * l)), (pushA α b l x y r p q + pushA α b x l y p r q + pushA α b x y l p q r) * hm α (3 * l - b % 3) r) * ↑l = 0
    rcases l.eq_zero_or_pos with rfl | hl
    --> x✝ : 0 ∈ range nY
    --> ⊢ (∑ r ∈ range (dim (3 * 0)), (pushA α b 0 x y r p q + pushA α b x 0 y p r q + pushA α b x y 0 p q r) * hm α (3 * 0 - b % 3) r) * ↑0 = 0
    · simp
    --> hl : l > 0
    have : has_parts b l x y ≠ 1 ∧ has_parts b x l y ≠ 1 ∧ has_parts b x y l ≠ 1 := by simp only [has_parts, Ne, ite_one]; /-> ⊢ ¬(¬b % 3 = 0 ∧ (l < nL ∧ x < nL ∧ y < nL ∨ x = 0 ∧ y = 0) ∧ by_parts b l x y = 1) ∧ ¬(¬b % 3 = 0 ∧ (x < nL ∧ l < nL ∧ y < nL ∨ l = 0 ∧ y = 0) ∧ by_parts b x l y = 1) ∧ ¬(¬b % 3 = 0 ∧ (x < nL ∧ y < nL ∧ l < nL ∨ y = 0 ∧ l = 0) ∧ by_parts b x y l = 1) -/ omega
    simp [pushA, this]
  have m (s : Σ _ : ℕ, ℕ) (h : s.1 < nL) : s ∈ S nY ↔ s ∈ FS := by simp only [S, FS, mem_sigma, mem_range, (h2 _ h).1]; /-> ⊢ s.fst < nY ∧ s.snd < dim (3 * s.fst) ↔ s.fst < nK ∧ s.snd < dim (3 * s.fst) -/ omega
  rw [bil, ← sum_product', ← sum_product']
  --> ⊢ ∑ x ∈ S nY ×ˢ S nY, ↑(contactA α x.1.fst x.1.snd x.2.fst x.2.snd) * (A (3 * x.1.fst) x.1.snd * A (3 * x.2.fst) x.2.snd) = ∑ x ∈ FS ×ˢ FS, ↑(if x.1.fst < nL ∧ x.2.fst < nL then contactA α x.1.fst x.1.snd x.2.fst x.2.snd else 0) * (feat a b A x.1.fst x.1.snd * feat a b A x.2.fst x.2.snd)
  refine sum_congr_of_eq_on_inter (fun s h k => ?_) (fun s h k => ?_) fun s _ _ => ?_ <;> by_cases e : s.1.1 < nL ∧ s.2.1 < nL
  --> s : ((_ : ℕ) × ℕ) × (_ : ℕ) × ℕ;  h : s ∈ S nY ×ˢ S nY;  k : s ∉ FS ×ˢ FS
  --> e : s.1.fst < nL ∧ s.2.fst < nL
  --> ⊢ ↑(contactA α s.1.fst s.1.snd s.2.fst s.2.snd) * (A (3 * s.1.fst) s.1.snd * A (3 * s.2.fst) s.2.snd) = 0
  · simp only [mem_product, m _ e.1, m _ e.2] at h k; /-> h : s.1 ∈ FS ∧ s.2 ∈ FS;  k : ¬(s.1 ∈ FS ∧ s.2 ∈ FS) -/ contradiction
  --> s : ((_ : ℕ) × ℕ) × (_ : ℕ) × ℕ;  h : s ∈ S nY ×ˢ S nY;  k : s ∉ FS ×ˢ FS
  --> e : ¬(s.1.fst < nL ∧ s.2.fst < nL)
  --> ⊢ ↑(contactA α s.1.fst s.1.snd s.2.fst s.2.snd) * (A (3 * s.1.fst) s.1.snd * A (3 * s.2.fst) s.2.snd) = 0
  · simp [z _ _ _ _ e]
  --> s : ((_ : ℕ) × ℕ) × (_ : ℕ) × ℕ;  h : s ∈ FS ×ˢ FS;  k : s ∉ S nY ×ˢ S nY
  --> e : s.1.fst < nL ∧ s.2.fst < nL
  --> ⊢ ↑(if s.1.fst < nL ∧ s.2.fst < nL then contactA α s.1.fst s.1.snd s.2.fst s.2.snd else 0) * (feat a b A s.1.fst s.1.snd * feat a b A s.2.fst s.2.snd) = 0
  · simp only [mem_product, m _ e.1, m _ e.2] at h k; contradiction
  --> s : ((_ : ℕ) × ℕ) × (_ : ℕ) × ℕ;  h : s ∈ FS ×ˢ FS;  k : s ∉ S nY ×ˢ S nY
  --> e : ¬(s.1.fst < nL ∧ s.2.fst < nL)
  --> ⊢ ↑(if s.1.fst < nL ∧ s.2.fst < nL then contactA α s.1.fst s.1.snd s.2.fst s.2.snd else 0) * (feat a b A s.1.fst s.1.snd * feat a b A s.2.fst s.2.snd) = 0
  · simp [e]
  --> s : ((_ : ℕ) × ℕ) × (_ : ℕ) × ℕ;  x✝¹ : s ∈ S nY ×ˢ S nY;  x✝ : s ∈ FS ×ˢ FS
  --> e : s.1.fst < nL ∧ s.2.fst < nL
  --> ⊢ ↑(contactA α s.1.fst s.1.snd s.2.fst s.2.snd) * (A (3 * s.1.fst) s.1.snd * A (3 * s.2.fst) s.2.snd) = ↑(if s.1.fst < nL ∧ s.2.fst < nL then contactA α s.1.fst s.1.snd s.2.fst s.2.snd else 0) * (feat a b A s.1.fst s.1.snd * feat a b A s.2.fst s.2.snd)
  · simp [e, feat, h2 _ e.1, h2 _ e.2]
  --> s : ((_ : ℕ) × ℕ) × (_ : ℕ) × ℕ;  x✝¹ : s ∈ S nY ×ˢ S nY;  x✝ : s ∈ FS ×ˢ FS
  --> e : ¬(s.1.fst < nL ∧ s.2.fst < nL)
  --> ⊢ ↑(contactA α s.1.fst s.1.snd s.2.fst s.2.snd) * (A (3 * s.1.fst) s.1.snd * A (3 * s.2.fst) s.2.snd) = ↑(if s.1.fst < nL ∧ s.2.fst < nL then contactA α s.1.fst s.1.snd s.2.fst s.2.snd else 0) * (feat a b A s.1.fst s.1.snd * feat a b A s.2.fst s.2.snd)
  · simp [z _ _ _ _ e]
lemma both_eq (H : Facts) (a b γ) : (both (ry (2 * α)) a b (atom g u (γ * ry (-α)))).re + repulsion ((2 * Real.sin (2 * α)) ^ 2) / 2 =
    QF α (fun x p => (feat a b (atom g u γ) x p).re) - QF α fun x p => (feat a b (atom g u γ) x p).im := by
  have ⟨_, _, _, _, _, _, _, _, _, _, ⟨h0, hK, _⟩, _, h2, _⟩ := H
  --> left✝¹⁰ : ∀ s < 24, ∀ i < 4, perm s i < 4 ∧ unperm s i < 4 ∧ perm s (unperm s i) = i ∧ unperm s (perm s i) = i
  --> left✝⁹ : ∀ k < 8, ∀ x < xs k, ∀ y < ys k x, ∀ z < zs k, ∀ w < ws k, present k x y z w ≠ 1 ∨ find k x y z w < nT ∧ term (find k x y z w) 0 = k ∧ term (find k x y z w) 1 = x ∧ term (find k x y z w) 2 = y ∧ term (find k x y z w) 3 = z ∧ term (find k x y z w) 4 = w
  --> left✝⁸ : ∀ t < nT, (term t 0 < 8 ∧ term t 1 < xs (term t 0) ∧ term t 2 < ys (term t 0) (term t 1) ∧ term t 3 < zs (term t 0) ∧ term t 4 < ws (term t 0)) ∧ present (term t 0) (term t 1) (term t 2) (term t 3) (term t 4) = 1 ∧ find (term t 0) (term t 1) (term t 2) (term t 3) (term t 4) = t
  --> left✝⁷ : ∀ t < nT, term t 6 < nF ∧ family (term t 6) 5 ≤ t ∧ t < family (term t 6) 5 + family (term t 6) 6
  --> left✝⁶ : ∀ f < nF, ∀ k < family f 6, family f 5 + k < nT ∧ term (family f 5 + k) 6 = f
  --> left✝⁵ : ∀ t < nT, term t 5 < 24 ∧ root (term t 0) (term t 1) (term t 2) = family (term t 6) 4 ∧ ∀ i < 4, cls (term t 0) (term t 1) (term t 2) (term t 3) (term t 4) i = family (term t 6) (perm (term t 5) i)
  --> left✝⁴ : ∀ x < nE, ell (triple x 2) ≤ ell (triple x 1);  left✝³ : ∀ f < nF, 0 < shares f
  --> left✝² : ∀ x < nP, ∀ p < dim (pair x 0), ∀ q < dim (pair x 1), block_at x p q < nG ∧ place x p q < block (block_at x p q) 0 ∧ listed (block_at x p q) (place x p q) 0 = x ∧ listed (block_at x p q) (place x p q) 1 = p ∧ listed (block_at x p q) (place x p q) 2 = q
  --> left✝¹ : ∀ b < nG, psd (block b 0) fun i j => gram (listed b i 0) (listed b i 1) (listed b i 2) (listed b j 0) (listed b j 1) (listed b j 2)
  --> h0 : 0 < nL;  hK : nL ≤ nK;  right✝¹ : nL ≤ nY ∧ 2 * nV < nD ∧ 4 * (nL - 1) + 2 * max nV nY ≤ nD
  --> left✝ : ∀ x < nC, ∀ y < nY, ∀ z < nY, ∀ w < nY, has_parts x y z w ≠ 1 ∨ 4 * (nL - 1) + 2 * (ell x + max y (max z w)) ≤ nD
  --> h2 : ∀ x < nL, kind x 0 = 3 * x ∧ kind x 1 = 0 ∧ kind x 2 = 0
  set V := feat a b (atom g u (γ * ry (-α))) with hV
  trans (bil (kerA α) V).re
  --> ⊢ … = (bil (kerA α) V).re
  · have (c : ℝ) : bil (fun x _ y _ => if x = 0 ∧ y = 0 then c / (2 * (number : ℝ) ^ 2) else 0) V = (c / 2 : ℝ) := by
      have := number_ne
      --> this : ↑number ≠ 0
      simp [bil_eq, ite_and, apply_ite Complex.ofReal, show 0 < nK by omega, h2 0 h0, V, feat]; /-> ⊢ ↑c / (2 * ↑number ^ 2) * (↑number * ↑number) = ↑c / 2 -/ field_simp
    --> this : ∀ (c : ℝ), bil (fun x x_1 y x_2 => if x = 0 ∧ y = 0 then c / (2 * ↑number ^ 2) else 0) V = ↑(c / 2)
    rw [← Complex.ofReal_re (_ / 2), ← this, ← Complex.add_re, both, moves_eq α H _ _ (atom0 _ _ _), touches_eq α H a b]; congr 1
    --> ⊢ bil (movedA α) (feat a b (atom g u (γ * ry (-α)))) + bil own (feat a b (atom g u (γ * ry (-α)))) - bil (fun x p y q => if x < nL ∧ y < nL then contactA α x p y q else 0) (feat a b (atom g u (γ * ry (-α)))) + bil (fun x x_1 y x_2 => if x = 0 ∧ y = 0 then … / (2 * ↑number ^ 2) else 0) V = bil (kerA α) V
    simp only [bil, kerA, Complex.ofReal_add, Complex.ofReal_sub, add_mul, sub_mul, sum_add_distrib, sum_sub_distrib, hV]
  --> ⊢ (bil (kerA α) V).re = …
  have R (s) (h : s ∈ FS) : V s.1 s.2 = ∑ q ∈ range (dim (kind s.1 0)), rot α (ell (kind s.1 0)) s.2 q * feat a b (atom g u γ) s.1 q := by
    rw [hV, feat, atom_rel g u _ (ry α) _ _ (le_of_dim (mem_sigma.1 h).2), ← ry_inv, inv_mul_cancel_right, mul_sum]
    --> ⊢ ∑ i ∈ range (2 * ell (kind s.fst 0) + 1), RW (code (kind s.fst 1)) a * RW (code (kind s.fst 2)) b * (D (2 * ell (kind s.fst 0)) s.snd i (ry α) * atom g u γ (kind s.fst 0) i) = …
    exact sum_congr rfl fun q _ => by rw [D_ry, rot, feat]; /-> q : ℕ;  x✝ : q ∈ range (dim (kind s.fst 0))  ⊢ … * (↑(dd (2 * ell (kind s.fst 0)) s.snd q (Real.cos α) (Real.sin α)) * atom g u γ (kind s.fst 0) q) = ↑(dd (2 * ell (kind s.fst 0)) s.snd q (Real.cos α) (Real.sin α)) * (RW (code (kind s.fst 1)) a * RW (code (kind s.fst 2)) b * atom g u γ (kind s.fst 0) q) -/ ring
  simp only [QF, sum_mul, ← sum_sub_distrib, bil, Complex.re_sum]; rw [sum_comm]
  refine sum_congr rfl fun t ht => sum_congr rfl fun s hs => ?_
  --> t : (_ : ℕ) × ℕ;  ht : t ∈ FS;  s : (_ : ℕ) × ℕ;  hs : s ∈ FS
  --> ⊢ (↑(kerA α s.fst s.snd t.fst t.snd) * (V s.fst s.snd * V t.fst t.snd)).re = kerA α s.fst s.snd t.fst t.snd * turned α (fun x p => (feat a b (atom g u γ) x p).re) s * turned α (fun x p => (feat a b (atom g u γ) x p).re) t - kerA α s.fst s.snd t.fst t.snd * turned α (fun x p => (feat a b (atom g u γ) x p).im) s * turned α (fun x p => (feat a b (atom g u γ) x p).im) t
  rw [Complex.re_ofReal_mul, Complex.mul_re, R s hs, R t ht]
  simp only [turned, Complex.re_sum, Complex.im_sum, Complex.re_ofReal_mul, Complex.im_ofReal_mul]; ring

lemma aligned_nonneg (H : Facts) (a b γ) : 0 ≤ (both (ry (2 * α)) a b (atom g u (γ * ry (-α)))).re +
    (both (ry (2 * α)) (-b) (-a) (atom g u (γ * rz (-(Real.pi / 2)) * ry (-α)))).re + repulsion ((2 * Real.sin (2 * α)) ^ 2) := by
  have ⟨_, _, _, _, _, _, _, _, _, _, _, _, _, h3, _⟩ := H
  --> left✝¹² : ∀ s < 24, ∀ i < 4, perm s i < 4 ∧ unperm s i < 4 ∧ perm s (unperm s i) = i ∧ unperm s (perm s i) = i
  --> left✝¹¹ : ∀ k < 8, ∀ x < xs k, ∀ y < ys k x, ∀ z < zs k, ∀ w < ws k, present k x y z w ≠ 1 ∨ find k x y z w < nT ∧ term (find k x y z w) 0 = k ∧ term (find k x y z w) 1 = x ∧ term (find k x y z w) 2 = y ∧ term (find k x y z w) 3 = z ∧ term (find k x y z w) 4 = w
  --> left✝¹⁰ : ∀ t < nT, (term t 0 < 8 ∧ term t 1 < xs (term t 0) ∧ term t 2 < ys (term t 0) (term t 1) ∧ term t 3 < zs (term t 0) ∧ term t 4 < ws (term t 0)) ∧ present (term t 0) (term t 1) (term t 2) (term t 3) (term t 4) = 1 ∧ find (term t 0) (term t 1) (term t 2) (term t 3) (term t 4) = t
  --> left✝⁹ : ∀ t < nT, term t 6 < nF ∧ family (term t 6) 5 ≤ t ∧ t < family (term t 6) 5 + family (term t 6) 6
  --> left✝⁸ : ∀ f < nF, ∀ k < family f 6, family f 5 + k < nT ∧ term (family f 5 + k) 6 = f
  --> left✝⁷ : ∀ t < nT, term t 5 < 24 ∧ root (term t 0) (term t 1) (term t 2) = family (term t 6) 4 ∧ ∀ i < 4, cls (term t 0) (term t 1) (term t 2) (term t 3) (term t 4) i = family (term t 6) (perm (term t 5) i)
  --> left✝⁶ : ∀ x < nE, ell (triple x 2) ≤ ell (triple x 1);  left✝⁵ : ∀ f < nF, 0 < shares f
  --> left✝⁴ : ∀ x < nP, ∀ p < dim (pair x 0), ∀ q < dim (pair x 1), block_at x p q < nG ∧ place x p q < block (block_at x p q) 0 ∧ listed (block_at x p q) (place x p q) 0 = x ∧ listed (block_at x p q) (place x p q) 1 = p ∧ listed (block_at x p q) (place x p q) 2 = q
  --> left✝³ : ∀ b < nG, psd (block b 0) fun i j => gram (listed b i 0) (listed b i 1) (listed b i 2) (listed b j 0) (listed b j 1) (listed b j 2)
  --> left✝² : 0 < nL ∧ nL ≤ nK ∧ nL ≤ nY ∧ 2 * nV < nD ∧ 4 * (nL - 1) + 2 * max nV nY ≤ nD
  --> left✝¹ : ∀ x < nC, ∀ y < nY, ∀ z < nY, ∀ w < nY, has_parts x y z w ≠ 1 ∨ 4 * (nL - 1) + 2 * (ell x + max y (max z w)) ≤ nD
  --> left✝ : ∀ x < nL, kind x 0 = 3 * x ∧ kind x 1 = 0 ∧ kind x 2 = 0
  --> h3 : ∀ x < nK, ell (kind x 0) < nL ∧ (kind x 3 < nK ∧ kind (kind x 3) 3 = x ∧ kind (kind x 3) 0 = kind x 0 ∧ kind (kind x 3) 1 = kind x 2 ∧ kind (kind x 3) 2 = kind x 1) ∧ kind x 4 < nK ∧ kind (kind x 4) 0 = bar (kind x 0) ∧ kind (kind x 4) 1 = bar (kind x 1) ∧ kind (kind x 4) 2 = bar (kind x 2)
  have e1 := both_eq g u α H a b γ
  --> e1 : (both (ry (2 * α)) a b (atom g u (γ * ry (-α)))).re + repulsion ((2 * Real.sin (2 * α)) ^ 2) / 2 = (QF α fun x p => (feat a b (atom g u γ) x p).re) - QF α fun x p => (feat a b (atom g u γ) x p).im
  have e2 := both_eq g u α H (-b) (-a) (γ * rz (-(Real.pi / 2)))
  --> e2 : (both (ry (2 * α)) (-b) (-a) (atom g u (γ * rz (-(Real.pi / 2)) * ry (-α)))).re + repulsion ((2 * Real.sin (2 * α)) ^ 2) / 2 = (QF α fun x p => (feat (-b) (-a) (atom g u (γ * rz (-(Real.pi / 2)))) x p).re) - QF α fun x p => (feat (-b) (-a) (atom g u (γ * rz (-(Real.pi / 2)))) x p).im
  have cj (a b γ x) (hx : x < nK) (p) (hp : p < dim (kind x 0)) :
      ((-1) ^ par x p : ℝ) * feat a b (atom g u γ) (kind x 4) (2 * ell (kind x 0) - p) = conj (feat a b (atom g u γ) x p) := by
    simp only [feat, (h3 x hx).2.2.2, map_mul, RW_conj, atom_conj g u γ (Nat.lt_succ_iff.1 hp), par]; push_cast; /-> ⊢ (-1) ^ (p + ell (kind x 0) + ell (kind x 1 % 3) + ell (kind x 2 % 3)) * (RW (code (bar (kind x 1))) a * RW (code (bar (kind x 2))) b * atom g u γ (bar (kind x 0)) (2 * ell (kind x 0) - p)) = (-1) ^ ell (kind x 1 % 3) * RW (code (bar (kind x 1))) a * ((-1) ^ ell (kind x 2 % 3) * RW (code (bar (kind x 2))) b) * ((-1) ^ (p + ell (kind x 0)) * atom g u γ (bar (kind x 0)) (2 * ell (kind x 0) - p)) -/ ring
  have ng (c z) : RW (code c) (-z) = (-1) ^ ell (c % 3) * RW (code c) z := by rcases cases3 c with h | h | h <;> simp [h.1, h.2.1, RW, ell]
  have pi (p l : ℕ) : ee (2 * (p - l) * (Real.pi / 2)) = (-1) ^ (p + l) := by
    rw [show 2 * (p - l) * (Real.pi / 2) = p * Real.pi + l * -Real.pi by ring, ee_add, ← ee_pow, ← ee_pow, ← ee_conj]; /-> ⊢ ee Real.pi ^ p * (starRingEnd ℂ) (ee Real.pi) ^ l = (-1) ^ (p + l) -/ simp [ee, pow_add]
  have c1 := cj a b γ; have c2 := cj (-b) (-a) (γ * rz (-(Real.pi / 2)))
  --> c1 : ∀ x < nK, ∀ p < dim (kind x 0), ↑((-1) ^ par x p) * feat a b (atom g u γ) (kind x 4) (2 * ell (kind x 0) - p) = (starRingEnd ℂ) (feat a b (atom g u γ) x p)
  --> c2 : ∀ x < nK, ∀ p < dim (kind x 0), ↑((-1) ^ par x p) * feat (-b) (-a) (atom g u (γ * rz (-(Real.pi / 2)))) (kind x 4) (2 * ell (kind x 0) - p) = (starRingEnd ℂ) (feat (-b) (-a) (atom g u (γ * rz (-(Real.pi / 2)))) x p)
  set U := feat a b (atom g u γ); set V := feat (-b) (-a) (atom g u (γ * rz (-(Real.pi / 2))))
  have sw (x) (hx : x < nK) (p) (hp : p < dim (kind x 0)) : ((-1) ^ par x p : ℝ) * U (kind x 3) p = V x p ∧ ((-1) ^ par x p : ℝ) * V (kind x 3) p = U x p := by
    simp only [U, V, feat, (h3 x hx).2.1.2, ng, atom_turn g u (Nat.lt_succ_iff.1 hp), pi, par]; push_cast
    constructor
    --> ⊢ (-1) ^ (p + ell (kind x 0) + ell (kind x 1 % 3) + ell (kind x 2 % 3)) * (RW (code (kind x 2)) a * RW (code (kind x 1)) b * atom g u γ (kind x 0) p) = (-1) ^ ell (kind x 1 % 3) * RW (code (kind x 1)) b * ((-1) ^ ell (kind x 2 % 3) * RW (code (kind x 2)) a) * ((-1) ^ (p + ell (kind x 0)) * atom g u γ (kind x 0) p)
    · ring
    --> ⊢ (-1) ^ (p + ell (kind x 0) + ell (kind x 1 % 3) + ell (kind x 2 % 3)) * ((-1) ^ ell (kind x 2 % 3) * RW (code (kind x 2)) b * ((-1) ^ ell (kind x 1 % 3) * RW (code (kind x 1)) a) * ((-1) ^ (p + ell (kind x 0)) * atom g u γ (kind x 0) p)) = RW (code (kind x 1)) a * RW (code (kind x 2)) b * atom g u γ (kind x 0) p
    · ring_nf; /-> ⊢ RW (code (kind x 2)) b * RW (code (kind x 1)) a * atom g u γ (kind x 0) p * (-1) ^ (p * 2) * (-1) ^ (ell (kind x 0) * 2) * (-1) ^ (ell (kind x 1 % 3) * 2) * (-1) ^ (ell (kind x 2 % 3) * 2) = RW (code (kind x 2)) b * RW (code (kind x 1)) a * atom g u γ (kind x 0) p -/ simp [pow_mul']
  clear_value U V
  simp only [Complex.ext_iff, Complex.re_ofReal_mul, Complex.im_ofReal_mul, Complex.conj_re, Complex.conj_im] at c1 c2 sw
  --> c1 : ∀ x < nK, ∀ p < dim (kind x 0), (-1) ^ par x p * (U (kind x 4) (2 * ell (kind x 0) - p)).re = (U x p).re ∧ (-1) ^ par x p * (U (kind x 4) (2 * ell (kind x 0) - p)).im = -(U x p).im
  --> c2 : ∀ x < nK, ∀ p < dim (kind x 0), (-1) ^ par x p * (V (kind x 4) (2 * ell (kind x 0) - p)).re = (V x p).re ∧ (-1) ^ par x p * (V (kind x 4) (2 * ell (kind x 0) - p)).im = -(V x p).im
  --> sw : ∀ x < nK, ∀ p < dim (kind x 0), ((-1) ^ par x p * (U (kind x 3) p).re = (V x p).re ∧ (-1) ^ par x p * (U (kind x 3) p).im = (V x p).im) ∧ (-1) ^ par x p * (V (kind x 3) p).re = (U x p).re ∧ (-1) ^ par x p * (V (kind x 3) p).im = (U x p).im
  have q0 := QF_nonneg α H (b := 0) (by omega) (fun x p => (U x p).re + (V x p).re) fun x hx p hp => by
    --> x : ℕ;  hx : x < nK;  p : ℕ;  hp : p < dim (kind x 0)
    --> ⊢ (-1) ^ 0 * ((-1) ^ par x p * ((U (kind x 3) p).re + (V (kind x 3) p).re)) = (U x p).re + (V x p).re ∧ (-1) ^ (0 / 2) * ((-1) ^ par x p * ((U (kind x 4) (2 * ell (kind x 0) - p)).re + (V (kind x 4) (2 * ell (kind x 0) - p)).re)) = (U x p).re + (V x p).re
    simp only [mul_add, c1 x hx p hp, c2 x hx p hp, sw x hx p hp]; /-> ⊢ (-1) ^ 0 * (V x p).re + (-1) ^ 0 * (U x p).re = (U x p).re + (V x p).re ∧ (-1) ^ (0 / 2) * (U x p).re + (-1) ^ (0 / 2) * (V x p).re = (U x p).re + (V x p).re -/ constructor <;> ring
  --> q0 : 0 ≤ sign (0 / 2) * QF α fun x p => (U x p).re + (V x p).re
  have q1 := QF_nonneg α H (b := 1) (by omega) (fun x p => (U x p).re - (V x p).re) fun x hx p hp => by
    --> x : ℕ;  hx : x < nK;  p : ℕ;  hp : p < dim (kind x 0)
    --> ⊢ (-1) ^ 1 * ((-1) ^ par x p * ((U (kind x 3) p).re - (V (kind x 3) p).re)) = (U x p).re - (V x p).re ∧ (-1) ^ (1 / 2) * ((-1) ^ par x p * ((U (kind x 4) (2 * ell (kind x 0) - p)).re - (V (kind x 4) (2 * ell (kind x 0) - p)).re)) = (U x p).re - (V x p).re
    simp only [mul_sub, c1 x hx p hp, c2 x hx p hp, sw x hx p hp]; /-> ⊢ (-1) ^ 1 * (V x p).re - (-1) ^ 1 * (U x p).re = (U x p).re - (V x p).re ∧ (-1) ^ (1 / 2) * (U x p).re - (-1) ^ (1 / 2) * (V x p).re = (U x p).re - (V x p).re -/ constructor <;> ring
  --> q1 : 0 ≤ sign (1 / 2) * QF α fun x p => (U x p).re - (V x p).re
  have q2 := QF_nonneg α H (b := 2) (by omega) (fun x p => (U x p).im + (V x p).im) fun x hx p hp => by
    --> x : ℕ;  hx : x < nK;  p : ℕ;  hp : p < dim (kind x 0)
    --> ⊢ (-1) ^ 2 * ((-1) ^ par x p * ((U (kind x 3) p).im + (V (kind x 3) p).im)) = (U x p).im + (V x p).im ∧ (-1) ^ (2 / 2) * ((-1) ^ par x p * ((U (kind x 4) (2 * ell (kind x 0) - p)).im + (V (kind x 4) (2 * ell (kind x 0) - p)).im)) = (U x p).im + (V x p).im
    simp only [mul_add, c1 x hx p hp, c2 x hx p hp, sw x hx p hp]; /-> ⊢ (-1) ^ 2 * (V x p).im + (-1) ^ 2 * (U x p).im = (U x p).im + (V x p).im ∧ (-1) ^ (2 / 2) * -(U x p).im + (-1) ^ (2 / 2) * -(V x p).im = (U x p).im + (V x p).im -/ constructor <;> ring
  --> q2 : 0 ≤ sign (2 / 2) * QF α fun x p => (U x p).im + (V x p).im
  have q3 := QF_nonneg α H (b := 3) (by omega) (fun x p => (U x p).im - (V x p).im) fun x hx p hp => by
    --> x : ℕ;  hx : x < nK;  p : ℕ;  hp : p < dim (kind x 0)
    --> ⊢ (-1) ^ 3 * ((-1) ^ par x p * ((U (kind x 3) p).im - (V (kind x 3) p).im)) = (U x p).im - (V x p).im ∧ (-1) ^ (3 / 2) * ((-1) ^ par x p * ((U (kind x 4) (2 * ell (kind x 0) - p)).im - (V (kind x 4) (2 * ell (kind x 0) - p)).im)) = (U x p).im - (V x p).im
    simp only [mul_sub, c1 x hx p hp, c2 x hx p hp, sw x hx p hp]; /-> ⊢ (-1) ^ 3 * (V x p).im - (-1) ^ 3 * (U x p).im = (U x p).im - (V x p).im ∧ (-1) ^ (3 / 2) * -(U x p).im - (-1) ^ (3 / 2) * -(V x p).im = (U x p).im - (V x p).im -/ constructor <;> ring
  --> q3 : 0 ≤ sign (3 / 2) * QF α fun x p => (U x p).im - (V x p).im
  have law (v w : ℕ → ℕ → ℝ) : QF α (fun x p => v x p + w x p) + QF α (fun x p => v x p - w x p) = (QF α v + QF α w) * 2 := by
    simp only [QF, sum_mul, ← sum_add_distrib]; refine sum_congr rfl fun _ _ => sum_congr rfl fun _ _ => ?_
    --> x✝³ : (_ : ℕ) × ℕ;  x✝² : x✝³ ∈ FS;  x✝¹ : (_ : ℕ) × ℕ;  x✝ : x✝¹ ∈ FS
    --> ⊢ kerA α x✝¹.fst x✝¹.snd x✝³.fst x✝³.snd * turned α (fun x p => v x p + w x p) x✝¹ * turned α (fun x p => v x p + w x p) x✝³ + kerA α x✝¹.fst x✝¹.snd x✝³.fst x✝³.snd * turned α (fun x p => v x p - w x p) x✝¹ * turned α (fun x p => v x p - w x p) x✝³ = (kerA α x✝¹.fst x✝¹.snd x✝³.fst x✝³.snd * turned α v x✝¹ * turned α v x✝³ + kerA α x✝¹.fst x✝¹.snd x✝³.fst x✝³.snd * turned α w x✝¹ * turned α w x✝³) * 2
    simp only [turned, mul_add, mul_sub, sum_add_distrib, sum_sub_distrib]; ring
  norm_num [Numerics.sign] at q0 q1 q2 q3
  --> q0 : 0 ≤ QF α fun x p => (U x p).re + (V x p).re;  q1 : 0 ≤ QF α fun x p => (U x p).re - (V x p).re
  --> q2 : (QF α fun x p => (U x p).im + (V x p).im) ≤ 0
  --> q3 : (QF α fun x p => (U x p).im - (V x p).im) ≤ 0
  linarith [law (fun x p => (U x p).re) fun x p => (V x p).re, law (fun x p => (U x p).im) fun x p => (V x p).im]
lemma pair_nonneg (H : Facts) (i j) : 0 ≤ (both ((g i)⁻¹ * g j) (u i) (u j) (atom g u (g i))).re + (both ((g j)⁻¹ * g i) (u j) (u i) (atom g u (g j))).re +
    repulsion (‖dir (g i) - dir (g j)‖ ^ 2) := by
  obtain ⟨s, α, t, e⟩ := euler ((g i)⁻¹ * g j)
  --> s α t : ℝ;  e : (g i)⁻¹ * g j = rz s * ry (2 * α) * rz t
  have e' : g j = g i * (rz s * ry (2 * α) * rz t) := by rw [← e]; /-> ⊢ g j = g i * ((g i)⁻¹ * g j) -/ group
  have m (x) : ry x * rz (-(Real.pi / 2)) = rz (-(Real.pi / 2)) * ry (-x) := by
    have : ee (Real.pi / 2) = Complex.I := by simp [ee]
    ext <;> simp [ry, rz, ← ee_conj, this, mul_comm]
  rw [dir_dist e, ← both_turn g u _ _ _ (g i) (-s) t, ← both_turn g u _ _ _ (g j) t (-s), ← both_turn g u _ _ _ (g j * _) (Real.pi / 2) (Real.pi / 2)]
  --> ⊢ 0 ≤ (both (rz (-s) * ((g i)⁻¹ * g j) * rz (-t)) (u i * ee (2 * -s)) (u j * ee (2 * t)) (atom g u (g i * rz (- -s)))).re + (both (rz (Real.pi / 2) * (rz t * ((g j)⁻¹ * g i) * rz (- -s)) * rz (-(Real.pi / 2))) (u j * ee (2 * t) * ee (2 * (Real.pi / 2))) (u i * ee (2 * -s) * ee (2 * (Real.pi / 2))) (atom g u (g j * rz (-t) * rz (-(Real.pi / 2))))).re + repulsion ((2 * Real.sin (2 * α)) ^ 2)
  have h1 : rz (-s) * ((g i)⁻¹ * g j) * rz (-t) = ry (2 * α) := by simp only [e, ← rz_inv]; /-> ⊢ (rz s)⁻¹ * (rz s * ry (2 * α) * rz t) * (rz t)⁻¹ = ry (2 * α) -/ group
  have h2 : rz t * ((g j)⁻¹ * g i) * rz (- -s) = ry (-(2 * α)) := by simp only [e', ← rz_inv, ← ry_inv]; /-> ⊢ rz t * ((g i * (rz s * ry (2 * α) * rz t))⁻¹ * g i) * (rz s)⁻¹⁻¹ = (ry (2 * α))⁻¹ -/ group
  have h3 : g j * rz (-t) = g i * rz s * ry α * ry α := by simp only [e', ← rz_inv, two_mul, ry_add]; /-> ⊢ g i * (rz s * (ry α * ry α) * rz t) * (rz t)⁻¹ = g i * rz s * ry α * ry α -/ group
  have h4 : g i * rz (- -s) = g i * rz s * ry α * ry (-α) := by simp [← ry_inv]
  have h5 : ee (2 * (Real.pi / 2)) = -1 := by rw [mul_div_cancel₀ _ two_ne_zero]; /-> ⊢ ee Real.pi = -1 -/ simp [ee]
  have h6 : rz (Real.pi / 2) * ry (-(2 * α)) * rz (-(Real.pi / 2)) = ry (2 * α) := by rw [mul_assoc, m, neg_neg, ← rz_inv]; /-> ⊢ rz (Real.pi / 2) * ((rz (Real.pi / 2))⁻¹ * ry (2 * α)) = ry (2 * α) -/ group
  rw [h1, h2, h3, h4, h5, h6, mul_assoc _ (ry α) (rz _), m, ← mul_assoc _ (rz _) (ry _), mul_neg_one, mul_neg_one]
  --> ⊢ 0 ≤ (both (ry (2 * α)) (u i * ee (2 * -s)) (u j * ee (2 * t)) (atom g u (g i * rz s * ry α * ry (-α)))).re + (both (ry (2 * α)) (-(u j * ee (2 * t))) (-(u i * ee (2 * -s))) (atom g u (g i * rz s * ry α * rz (-(Real.pi / 2)) * ry (-α)))).re + …
  exact aligned_nonneg g u α H _ _ _

theorem bound (H : Facts) (up) (hR : radius = bohrs) (h0 : 0 < bohrs) : EnergyAtLeast number up claimed := by
  have cont (k) : ∀ {t a b : ℝ → ℝ}, Continuous t → Continuous a → Continuous b → Continuous fun x => chebyshev k (t x) (a x) (b x) := by
    induction k with
    --> ⊢ ∀ {t a b : ℝ → ℝ}, Continuous t → Continuous a → Continuous b → Continuous fun x => chebyshev 0 (t x) (a x) (b x)
    | zero => intro t a b _ ha _; unfold chebyshev; /-> t a b : ℝ → ℝ;  a✝¹ : Continuous t;  ha : Continuous a;  a✝ : Continuous b  ⊢ Continuous fun x => if 0 = 0 then a x else chebyshev (0 - 1) (t x) (b x) (2 * t x * b x - a x) -/ simpa using ha
    --> ih : ∀ {t a b : ℝ → ℝ}, Continuous t → Continuous a → Continuous b → Continuous fun x => chebyshev k (t x) (a x) (b x)
    --> ⊢ ∀ {t a b : ℝ → ℝ}, Continuous t → Continuous a → Continuous b → Continuous fun x => chebyshev (k + 1) (t x) (a x) (b x)
    | succ k ih => intro t a b ht ha hb; unfold chebyshev; /-> t a b : ℝ → ℝ;  ht : Continuous t;  ha : Continuous a;  hb : Continuous b  ⊢ Continuous fun x => if k + 1 = 0 then a x else chebyshev (k + 1 - 1) (t x) (b x) (2 * t x * b x - a x) -/ simpa using ih ht hb (b := fun x => 2 * t x * b x - a x) (by fun_prop)
  refine reduce up claimed (hR ▸ h0) repulsion (continuous_finsetSum _ fun k _ => continuous_const.mul (cont k (by fun_prop) (by fun_prop) (by fun_prop)))
    (below_coulomb H) _ ((IsNull.sum (s := univ) fun i _ => TV_parts i).smul (bohrs⁻¹ : ℝ)) fun g u => ?_
  --> g : Fin number → G;  u : Fin number → ℂ
  --> ⊢ radius * (claimed + (↑bohrs⁻¹ * ∑ k, (∑ j ∈ univ.erase k, touches ((g k)⁻¹ * g j) (atom g u (g k)) + (TV g u k 4 + TV g u k 6) + (TV g u k 5 + TV g u k 7))).re) ≤ ∑ i, Complex.normSq (u i) / (2 * radius) + ∑ i, ∑ j < i, repulsion (‖dir (g i) - dir (g j)‖ ^ 2)
  let K (i j) := (both ((g i)⁻¹ * g j) (u i) (u j) (atom g u (g i))).re
  have a : 0 ≤ ∑ i, ∑ j ∈ univ.erase i, K i j + ∑ i, ∑ j ∈ Iio i, repulsion (‖dir (g i) - dir (g j)‖ ^ 2) := by
    refine (sum_nonneg fun i (_ : i ∈ univ) => sum_nonneg fun j (_ : j ∈ Iio i) => pair_nonneg g u H i j).trans_eq ?_
    --> ⊢ ∑ i, ∑ i_1 < i, ((both ((g i)⁻¹ * g i_1) (u i) (u i_1) (atom g u (g i))).re + (both ((g i_1)⁻¹ * g i) (u i_1) (u i) (atom g u (g i_1))).re + repulsion (‖dir (g i) - dir (g i_1)‖ ^ 2)) = …
    simp only [sum_add_distrib]; congr 1
    --> ⊢ ∑ x, ∑ x_1 < x, (both ((g x)⁻¹ * g x_1) (u x) (u x_1) (atom g u (g x))).re + ∑ x, ∑ x_1 < x, (both ((g x_1)⁻¹ * g x) (u x_1) (u x) (atom g u (g x_1))).re = ∑ i, ∑ j ∈ univ.erase i, K i j
    rw [sum_comm' (f := fun i j => K j i) (s' := Ioi) (t' := univ) (by simp), ← sum_add_distrib]
    --> ⊢ ∑ x, (… + ∑ x_1 > x, K x x_1) = ∑ i, ∑ j ∈ univ.erase i, K i j
    refine sum_congr rfl fun i _ => ?_
    --> i : Fin number;  x✝ : i ∈ univ
    --> ⊢ ∑ x < i, (both ((g i)⁻¹ * g x) (u i) (u x) (atom g u (g i))).re + ∑ x > i, K i x = ∑ j ∈ univ.erase i, K i j
    rw [← sum_union (disjoint_Ioi_Iio i).symm]; congr 1; ext j; /-> j : Fin number  ⊢ j ∈ Iio i ∪ Ioi i ↔ j ∈ univ.erase i -/ simp
  have b := congrArg Complex.re (sum_eq_zero fun i (_ : i ∈ univ) => all_zero g u i H)
  --> b : (∑ x, ∑ k ∈ range 8, TV g u x k).re = Complex.re 0
  have c := sum_nonneg fun i (_ : i ∈ univ) => TV_gram g u i H
  --> c : 0 ≤ ∑ i, (TV g u i 0).re
  have d := congrArg Complex.re (TV_exchange g u H)
  --> d : (∑ i, TV g u i 2).re = Complex.re 0
  have e : ∑ _i : Fin number, bohrs * claimed / number = bohrs * claimed := by
    have : (number : ℝ) ≠ 0 := Nat.cast_ne_zero.2 (by have := two_le; omega)
    simp; /-> ⊢ ↑number * (bohrs * claimed / ↑number) = bohrs * claimed -/ field_simp
  rw [hR, Complex.re_ofReal_mul, mul_add, mul_inv_cancel_left₀ h0.ne']
  --> ⊢ bohrs * claimed + (∑ k, …).re ≤ ∑ i, Complex.normSq (u i) / (2 * bohrs) + …
  simp only [sum_range_succ, sum_range_zero, zero_add, TV_target, TV_moves, K, both, Complex.re_sum, Complex.add_re, Complex.sub_re, Complex.ofReal_re,
    Complex.zero_re, sum_add_distrib, sum_sub_distrib] at a b d ⊢
  --> a : 0 ≤ ∑ x, ∑ x_1 ∈ univ.erase x, (moves ((g x)⁻¹ * g x_1) (u x) (u x_1) (atom g u (g x))).re - ∑ x, ∑ x_1 ∈ univ.erase x, (touches ((g x)⁻¹ * g x_1) (atom g u (g x))).re + …
  --> b : ∑ i, (TV g u i 0).re + ∑ x, ∑ i ∈ univ.erase x, (moves ((g x)⁻¹ * g i) (u x) (u i) (atom g u (g x))).re + ∑ i, (TV g u i 2).re + (∑ x, bohrs * claimed / ↑number - ∑ x, Complex.normSq (u x) / (2 * bohrs)) + ∑ i, (TV g u i 4).re + ∑ i, (TV g u i 5).re + ∑ i, (TV g u i 6).re + ∑ i, (TV g u i 7).re = 0
  --> d : ∑ i, (TV g u i 2).re = 0
  --> ⊢ bohrs * claimed + (∑ x, ∑ i ∈ univ.erase x, (touches ((g x)⁻¹ * g i) (atom g u (g x))).re + (∑ i, (TV g u i 4).re + ∑ i, (TV g u i 6).re) + (∑ i, (TV g u i 5).re + ∑ i, (TV g u i 7).re)) ≤ …
  linarith

end QT
end

theorem main : Facts → Claim (0.2529092) := fun H =>
  QT.bound H _ (by norm_num [radius, Numerics.bohrs]) (by norm_num [Numerics.bohrs])
```
